# Large negative ions are nearly neutral: bounds proved in Lean

## Problem

I want a rigorous lower bound on the nuclear charge per electron that a very large negative ion needs in order to be bound. No atom is known to bind more than one extra electron. I want one proof that, for every large enough N and every real charge Z with 0 < Z ≤ bound × N, N + 1 electrons have no lower an energy than N. The Hamiltonian is the nonrelativistic Coulomb one, with a fixed point nucleus, in atomic units. The known value is exactly 1, by the theorems of Zhislin and of Lieb, Sigal, Simon and Thirring.

## Result

The exact value is between 0.999999999999999999999999999999999999999999999999999999999999999999999999999999… and 1.000000000000000000000000000000000000000000000000000000000000000000000000000000…. The bounds differ by 2.0e-700000 of the upper one.

## The claim in Lean 4

```lean
import Mathlib

open MeasureTheory

abbrev Space := EuclideanSpace ℝ (Fin 3)

/-- The Coulomb energy of electrons at `x`, among nuclei given as (charge, position). -/
noncomputable def potential {N : ℕ} (nuclei : List (ℝ × Space)) (x : Fin N → Space) : ℝ :=
  ∑ i, ((∑ j ∈ Finset.Iio i, 1 / ‖x i - x j‖) - (nuclei.map fun n => n.1 / ‖x i - n.2‖).sum)

noncomputable def kinetic {N : ℕ} (ψ : (Fin N → Space) → ℝ) (x : Fin N → Space) : ℝ :=
  ∑ i, ∑ k, fderiv ℝ ψ x (Pi.single i (EuclideanSpace.single k 1)) ^ 2 / 2

/-- Every state of `N` electrons, of which the first `up` have spin up, has energy at least `E`. -/
def EnergyAtLeast (N up : ℕ) (nuclei : List (ℝ × Space)) (E : ℝ) : Prop :=
  ∀ ψ : (Fin N → Space) → ℝ, ContDiff ℝ (⊤ : ℕ∞) ψ → HasCompactSupport ψ →
    (∀ i j : Fin N, i ≠ j → (i.val < up ↔ j.val < up) → ∀ x, ψ (x ∘ Equiv.swap i j) = -ψ x) →
    E * ∫ x, ψ x ^ 2 ≤ ∫ x, (kinetic ψ x + potential nuclei x * ψ x ^ 2)

/-- Around a nucleus of charge `Z`, `N + 1` electrons have no lower an energy than `N` do. The smallest
spin projection holds a member of every multiplet, so this assumes nothing about the spin. -/
def ExtraElectronUnbound (N : ℕ) (Z : ℝ) : Prop :=
  ∀ E, EnergyAtLeast N ((N + 1) / 2) [(Z, !₂[0, 0, 0])] E →
    EnergyAtLeast (N + 1) ((N + 2) / 2) [(Z, !₂[0, 0, 0])] E

/-- For every large enough `N`, no nucleus of charge up to `bound * N` binds one electron more than `N`. -/
def Claim (bound : ℝ) : Prop :=
  ∀ᶠ N : ℕ in Filter.atTop, ∀ Z : ℝ, 0 < Z → Z ≤ bound * N → ExtraElectronUnbound N Z
```

No numerical facts are assumed, so `Facts` below is just `True`.

## Proof

Comments that start with `-->` or `/->` are Lean's own output: what is new in the first goal and its hypotheses before the next tactic, apart from very long entries. In them, … is a subterm that hasn't changed since that goal or hypothesis was last shown.

```lean
-- needs:
/-! ## Test functions, the hydrogen bound, and integrability of the Coulomb terms -/
noncomputable section
namespace Ion
open Finset Filter Topology

abbrev Conf (n : ℕ) := Fin n → Space

instance (n : ℕ) : (volume : Measure (Conf n)).IsAddHaarMeasure := Measure.pi.isAddHaarMeasure _

def ee (k : Fin 3) : Space := EuclideanSpace.single k 1

@[simp] lemma norm_ee (k : Fin 3) : ‖ee k‖ = 1 := by simp [ee]

section
variable {V : Type} [NormedAddCommGroup V] [NormedSpace ℝ V] {f g : V → ℝ}

abbrev Sm (f : V → ℝ) : Prop := ContDiff ℝ (⊤ : ℕ∞) f

lemma Sm.diff (h : Sm f) : Differentiable ℝ f := h.differentiable (by simp)

/-- Smooth with compact support. -/
structure Test (f : V → ℝ) : Prop where
  sm : Sm f
  supp : HasCompactSupport f

lemma Test.cont (h : Test f) : Continuous f := h.sm.continuous
lemma Test.diff (h : Test f) : Differentiable ℝ f := h.sm.diff
lemma Test.zero : Test (fun _ : V => (0 : ℝ)) := ⟨contDiff_const, HasCompactSupport.zero⟩
lemma Test.add (h : Test f) (h' : Test g) : Test fun x => f x + g x :=
  ⟨h.sm.add h'.sm, h.supp.add h'.supp⟩
lemma Test.mul_left (h : Test f) (h' : Sm g) : Test fun x => g x * f x :=
  ⟨h'.mul h.sm, h.supp.mul_left⟩
lemma Test.mul (h : Test f) (h' : Test g) : Test fun x => f x * g x := h'.mul_left h.sm
lemma Test.const_mul (h : Test f) (c : ℝ) : Test fun x => c * f x := h.mul_left contDiff_const
lemma Test.div_const (h : Test f) (c : ℝ) : Test fun x => f x / c := by
  simpa only [div_eq_inv_mul] using h.const_mul c⁻¹
lemma Test.sq (h : Test f) : Test fun x => f x ^ 2 := by simpa only [pow_two] using h.mul h
lemma Test.sum {ι : Type} (s : Finset ι) {f : ι → V → ℝ} (h : ∀ i, Test (f i)) :
    Test fun x => ∑ i ∈ s, f i x := by
  classical
  induction s using Finset.induction_on with
  --> ⊢ Test fun x => ∑ i ∈ ∅, f i x
  | empty => simpa using Test.zero
  --> a : ι;  ha : a ∉ s;  ih : Test fun x => ∑ i ∈ s, f i x  ⊢ Test fun x => ∑ i ∈ insert a s, f i x
  | insert a s ha ih => simpa only [sum_insert ha] using (h a).add ih
lemma Test.deriv (h : Test f) (v : V) : Test fun x => fderiv ℝ f x v :=
  ⟨(h.sm.fderiv_right (m := (⊤ : ℕ∞)) (by simp)).clm_apply contDiff_const, h.supp.fderiv_apply ℝ v⟩

/-- The derivative along a line. -/
lemma Sm.line (h : Sm f) (x v : V) :
    HasDerivAt (fun t : ℝ => f (x + t • v)) (fderiv ℝ f x v) 0 :=
  (h.diff x).hasFDerivAt.hasLineDerivAt v

lemma Sm.fderiv_eq (h : Sm f) {x v : V} {d : ℝ}
    (hd : HasDerivAt (fun t : ℝ => f (x + t • v)) d 0) : fderiv ℝ f x v = d :=
  (h.line x v).unique hd

lemma Sm.fderiv_mul (h : Sm f) (h' : Sm g) (x v : V) :
    fderiv ℝ (fun x => f x * g x) x v = fderiv ℝ f x v * g x + f x * fderiv ℝ g x v := by
  rw [Sm.fderiv_eq (h.mul h') ((h.line x v).mul (h'.line x v))]; /-> ⊢ (fderiv ℝ f x) v * g (x + 0 • v) + f (x + 0 • v) * (fderiv ℝ g x) v = … -/ simp

variable [MeasureSpace V] [BorelSpace V] [(volume : Measure V).IsAddHaarMeasure]

lemma Test.int (h : Test f) : Integrable f := h.cont.integrable_of_hasCompactSupport h.supp

lemma Test.integral_deriv [FiniteDimensional ℝ V] (h : Test f) (v : V) :
    ∫ x, fderiv ℝ f x v = 0 := by
  have := integral_mul_fderiv_eq_neg_fderiv_mul_of_integrable (μ := volume)
    (f := fun _ : V => (1 : ℝ)) (g := f) (v := v) (by simp) (by simpa using (h.deriv v).int)
    (by simpa using h.int) (by simp) (fun x _ => h.diff x)
  --> this : ∫ (x : V), 1 * (fderiv ℝ f x) v = -∫ (x : V), (fderiv ℝ (fun x => 1) x) v * f x
  simpa using this

lemma Test.norm_pos (h : Test f) (h0 : f ≠ 0) : 0 < ∫ x, f x ^ 2 := by
  obtain ⟨x, hx⟩ := Function.ne_iff.1 h0
  --> x : V;  hx : f x ≠ 0 x
  exact h.sq.cont.integral_pos_of_hasCompactSupport_nonneg_nonzero h.sq.supp
    (fun x => sq_nonneg _) (x := x) (by simpa using hx)

lemma fatou {α : Type} [MeasureSpace α] {f : α → ℝ} {g : ℕ → α → ℝ} {C : ℝ} (hf : Measurable f)
    (f0 : ∀ x, 0 ≤ f x) (g0 : ∀ n x, 0 ≤ g n x) (hg : ∀ n, Integrable (g n) ∧ ∫ x, g n x ≤ C)
    (hl : ∀ x, f x ≠ 0 → Tendsto (fun n => g n x) atTop (𝓝 (f x))) :
    Integrable f ∧ ∫ x, f x ≤ C := by
  have hC : 0 ≤ C := (integral_nonneg (g0 0)).trans (hg 0).2
  have h : ∫⁻ x, ENNReal.ofReal (f x) ≤ ENNReal.ofReal C := calc
    _ ≤ ∫⁻ x, liminf (fun n => ENNReal.ofReal (g n x)) atTop := by
      refine lintegral_mono fun x => ?_
      --> x : α  ⊢ ENNReal.ofReal (f x) ≤ liminf (fun n => ENNReal.ofReal (g n x)) atTop
      by_cases hx : f x = 0
      --> hx : f x = 0
      · simp [hx]
      --> hx : ¬f x = 0
      · exact (ENNReal.tendsto_ofReal (hl x hx)).liminf_eq.ge
    _ ≤ liminf (fun n => ∫⁻ x, ENNReal.ofReal (g n x)) atTop :=
      lintegral_liminf_le' fun n => (hg n).1.aemeasurable.ennreal_ofReal
    _ ≤ _ := by
      refine liminf_le_of_frequently_le' (Frequently.of_forall fun n => ?_)
      --> n : ℕ  ⊢ ∫⁻ (x : α), ENNReal.ofReal (g n x) ≤ ENNReal.ofReal C
      rw [← ofReal_integral_eq_lintegral_ofReal (hg n).1 (ae_of_all _ (g0 n))]
      --> ⊢ ENNReal.ofReal (∫ (x : α), g n x) ≤ ENNReal.ofReal C
      exact ENNReal.ofReal_le_ofReal (hg n).2
  have hi : Integrable f := ⟨hf.aestronglyMeasurable,
    (hasFiniteIntegral_iff_ofReal (ae_of_all _ f0)).2 (h.trans_lt ENNReal.ofReal_lt_top)⟩
  rw [← ofReal_integral_eq_lintegral_ofReal hi (ae_of_all _ f0)] at h
  --> h : ENNReal.ofReal (∫ (x : α), f x) ≤ ENNReal.ofReal C
  exact ⟨hi, (ENNReal.ofReal_le_ofReal_iff hC).1 h⟩

lemma norm_sq3 (y : Space) : ‖y‖ ^ 2 = y 0 ^ 2 + y 1 ^ 2 + y 2 ^ 2 := by
  simp [EuclideanSpace.norm_sq_eq, Fin.sum_univ_three]

lemma norm_line (y : Space) (t : ℝ) (k : Fin 3) :
    ‖y + t • ee k‖ ^ 2 = ‖y‖ ^ 2 + 2 * y k * t + t ^ 2 := by
  rw [norm_sq3, norm_sq3]
  --> ⊢ (y + t • ee k).ofLp 0 ^ 2 + (y + t • ee k).ofLp 1 ^ 2 + (y + t • ee k).ofLp 2 ^ 2 = y.ofLp 0 ^ 2 + y.ofLp 1 ^ 2 + y.ofLp 2 ^ 2 + 2 * y.ofLp k * t + t ^ 2
  fin_cases k <;> simp [ee] <;> ring

lemma norm_line_deriv (y : Space) (t : ℝ) (k : Fin 3) :
    HasDerivAt (fun t : ℝ => ‖y + t • ee k‖ ^ 2) (2 * (y k + t)) t := by
  simp only [norm_line]
  --> ⊢ HasDerivAt (fun t => ‖y‖ ^ 2 + 2 * y.ofLp k * t + t ^ 2) (2 * (y.ofLp k + t)) t
  exact ((((hasDerivAt_id' t).const_mul (2 * y k)).const_add _).add
    (hasDerivAt_pow 2 t)).congr_deriv (by simp; /-> ⊢ 2 * y.ofLp k + 2 * t = 2 * (y.ofLp k + t) -/ ring)

variable [FiniteDimensional ℝ V]

lemma hydrogen_reg (h : Test f) (L : V →L[ℝ] Space) (v : Fin 3 → V) (hv : ∀ k, L (v k) = ee k)
    {t e : ℝ} (ht : 0 ≤ t) (he : 0 < e) :
    Integrable (fun x => t / √(‖L x‖ ^ 2 + e) * f x ^ 2) ∧
    ∫ x, t / √(‖L x‖ ^ 2 + e) * f x ^ 2 ≤
      (∫ x, ∑ k, fderiv ℝ f x (v k) ^ 2 / 2) / 2 + t ^ 2 * ∫ x, f x ^ 2 := by
  set s : V → ℝ := fun x => √(‖L x‖ ^ 2 + e) with hs
  have s0 : ∀ x, 0 < s x := fun x => by positivity
  have ss : Sm s := ((L.contDiff.norm_sq ℝ).add contDiff_const).sqrt fun x => by positivity
  have T0 : Test fun x => t / s x * f x ^ 2 :=
    h.sq.mul_left (contDiff_const.div ss fun x => (s0 x).ne')
  have TF : ∀ k, Test fun x => L x k / s x * f x ^ 2 := fun k =>
    h.sq.mul_left (ContDiff.div (by fun_prop) ss fun x => (s0 x).ne')
  have hd : ∀ k x, fderiv ℝ (fun x => L x k / s x * f x ^ 2) x (v k) =
      (1 - (L x k / s x) ^ 2) * (f x ^ 2 / s x) + 2 * (L x k / s x) * f x * fderiv ℝ f x (v k) := by
    intro k x
    --> k : Fin 3;  x : V
    apply (TF k).sm.fderiv_eq
    --> ⊢ HasDerivAt (fun t => (L (x + t • v k)).ofLp k / s (x + t • v k) * f (x + t • v k) ^ 2) (… + …) 0
    have h1 : HasDerivAt (fun t : ℝ => L (x + t • v k) k) 1 0 := by
      refine ((hasDerivAt_id' (0 : ℝ)).const_add (L x k)).congr_of_eventuallyEq (.of_eq ?_)
      --> ⊢ (fun t => (L (x + t • v k)).ofLp k) = fun x_1 => (L x).ofLp k + x_1
      simp [hv, ee]
    have h2 : HasDerivAt (fun t : ℝ => s (x + t • v k)) (L x k / s x) 0 := by
      simp only [hs, map_add, map_smul, hv]
      --> ⊢ HasDerivAt (fun t => √(‖L x + t • ee k‖ ^ 2 + e)) ((L x).ofLp k / √(‖L x‖ ^ 2 + e)) 0
      refine (((norm_line_deriv (L x) 0 k).add_const e).sqrt (by positivity)).congr_deriv ?_
      --> ⊢ 2 * ((L x).ofLp k + 0) / (2 * √(‖L x + 0 • ee k‖ ^ 2 + e)) = (L x).ofLp k / √(‖L x‖ ^ 2 + e)
      simp; /-> ⊢ 2 * (L x).ofLp k / (2 * √(‖L x‖ ^ 2 + e)) = (L x).ofLp k / √(‖L x‖ ^ 2 + e) -/ field_simp
    refine ((h1.div h2 (s0 _).ne').mul ((h.sm.line x (v k)).pow 2)).congr_deriv ?_
    --> ⊢ (1 * s (x + 0 • v k) - (L (x + 0 • v k)).ofLp k * ((L x).ofLp k / s x)) / s (x + 0 • v k) ^ 2 * ((fun t => f (x + t • v k)) ^ 2) 0 + ((fun t => (L (x + t • v k)).ofLp k) / fun t => s (x + t • v k)) 0 * (↑2 * f (x + 0 • v k) ^ (2 - 1) * (fderiv ℝ f x) (v k)) = … + …
    have := s0 x
    --> this : 0 < s x
    simp; /-> ⊢ (s x - (L x).ofLp k * ((L x).ofLp k / s x)) / s x ^ 2 * f x ^ 2 + (L x).ofLp k / s x * (2 * f x * (fderiv ℝ f x) (v k)) = … -/ field_simp
  have T1 := Test.sum univ fun k => (h.deriv (v k)).sq.div_const 2
  --> T1 : Test fun x => ∑ i, (fderiv ℝ f x) (v i) ^ 2 / 2
  have T2 := Test.sum univ fun k => (TF k).deriv (v k)
  --> T2 : Test fun x => ∑ i, (fderiv ℝ (fun x => (L x).ofLp i / s x * f x ^ 2) x) (v i)
  refine ⟨T0.int, (integral_mono T0.int
    (((T1.div_const 2).add (h.sq.const_mul (t ^ 2))).add (T2.const_mul (t / 2))).int
    fun x => ?_).trans_eq ?_⟩
  --> x : V
  --> ⊢ t / s x * f x ^ 2 ≤ (∑ i, (fderiv ℝ f x) (v i) ^ 2 / 2) / 2 + t ^ 2 * f x ^ 2 + t / 2 * ∑ i, (fderiv ℝ (fun x => (L x).ofLp i / s x * f x ^ 2) x) (v i)
  · have h1 : (L x 0 / s x) ^ 2 + (L x 1 / s x) ^ 2 + (L x 2 / s x) ^ 2 ≤ 1 := by
      simp only [div_pow, ← add_div, ← norm_sq3]
      --> ⊢ ‖L x‖ ^ 2 / s x ^ 2 ≤ 1
      rw [div_le_one (pow_pos (s0 x) 2), Real.sq_sqrt (by positivity)]; /-> ⊢ ‖L x‖ ^ 2 ≤ ‖L x‖ ^ 2 + e -/ linarith
    have h2 : 0 ≤ t * (f x ^ 2 / s x) := by have := s0 x; /-> this : 0 < s x -/ positivity
    simp only [hd, Fin.sum_univ_three]
    rw [show t / s x * f x ^ 2 = t * (f x ^ 2 / s x) by ring]
    have h3 := fun k => sq_nonneg (fderiv ℝ f x (v k) / 2 + t * (L x k / s x) * f x)
    --> h3 : ∀ (k : Fin 3), 0 ≤ ((fderiv ℝ f x) (v k) / 2 + t * ((L x).ofLp k / s x) * f x) ^ 2  ⊢ (long)
    nlinarith [h3 0, h3 1, h3 2, mul_le_mul_of_nonneg_left h1 h2,
      mul_le_mul_of_nonneg_left h1 (sq_nonneg (t * f x))]
  --> ⊢ ∫ (x : V), (∑ i, (fderiv ℝ f x) (v i) ^ 2 / 2) / 2 + t ^ 2 * f x ^ 2 + t / 2 * ∑ i, (fderiv ℝ (fun x => (L x).ofLp i / s x * f x ^ 2) x) (v i) = …
  · rw [integral_add ((T1.div_const 2).add (h.sq.const_mul _)).int (T2.const_mul _).int,
      integral_add (T1.div_const 2).int (h.sq.const_mul _).int, integral_div, integral_const_mul,
      integral_const_mul, integral_finsetSum _ fun k _ => ((TF k).deriv (v k)).int]
    --> ⊢ ((∫ (a : V), ∑ i, (fderiv ℝ f a) (v i) ^ 2 / 2) / 2 + t ^ 2 * ∫ (a : V), f a ^ 2) + t / 2 * ∑ i, ∫ (a : V), (fderiv ℝ … a) (v i) = …
    simp [(TF _).integral_deriv]

/-- The stability of hydrogen, using half of the kinetic energy. -/
lemma hydrogen (h : Test f) (L : V →L[ℝ] Space) (v : Fin 3 → V) (hv : ∀ k, L (v k) = ee k)
    {t : ℝ} (ht : 0 ≤ t) :
    Integrable (fun x => t / ‖L x‖ * f x ^ 2) ∧ ∫ x, t / ‖L x‖ * f x ^ 2 ≤
      (∫ x, ∑ k, fderiv ℝ f x (v k) ^ 2 / 2) / 2 + t ^ 2 * ∫ x, f x ^ 2 := by
  have := h.cont
  --> this : Continuous[PseudoMetricSpace.toUniformSpace.toTopologicalSpace, _] f
  refine fatou (g := fun n x => t / √(‖L x‖ ^ 2 + 1 / (n + 1)) * f x ^ 2) (by fun_prop)
    (fun x => by positivity) (fun n x => by positivity)
    (fun n => hydrogen_reg h L v hv ht (by positivity)) fun x hx => ?_
  --> x : V;  hx : t / ‖L x‖ * f x ^ 2 ≠ 0
  --> ⊢ Tendsto (fun n => t / √(‖L x‖ ^ 2 + 1 / (↑n + 1)) * f x ^ 2) atTop (𝓝 (t / ‖L x‖ * f x ^ 2))
  refine (tendsto_const_nhds.div ?_ fun h0 => hx (by simp [h0])).mul_const _
  --> ⊢ Tendsto (fun n => √(‖L x‖ ^ 2 + 1 / (↑n + 1))) atTop (𝓝 ‖L x‖)
  have := ((tendsto_one_div_add_atTop_nhds_zero_nat (𝕜 := ℝ)).const_add (‖L x‖ ^ 2)).sqrt
  --> this : Tendsto (fun x_1 => √(‖L x‖ ^ 2 + 1 / (↑x_1 + 1))) atTop (𝓝 √(‖L x‖ ^ 2 + 0))
  rwa [add_zero, Real.sqrt_sq (norm_nonneg (L x))] at this

end

variable {n : ℕ} {ψ φ : Conf n → ℝ}

def dir (i : Fin n) (k : Fin 3) : Conf n := Pi.single i (ee k)

/-- The kinetic energy density of electron `i`. -/
def kin1 (i : Fin n) (ψ : Conf n → ℝ) (x : Conf n) : ℝ := ∑ k, fderiv ℝ ψ x (dir i k) ^ 2 / 2

lemma kinetic_eq (ψ : Conf n → ℝ) (x : Conf n) : kinetic ψ x = ∑ i, kin1 i ψ x := rfl
lemma kin1_nonneg (i : Fin n) (ψ : Conf n → ℝ) (x : Conf n) : 0 ≤ kin1 i ψ x := by
  unfold kin1; /-> ⊢ 0 ≤ ∑ k, (fderiv ℝ ψ x) (dir i k) ^ 2 / 2 -/ positivity
lemma Test.kin1 (h : Test ψ) (i : Fin n) : Test (kin1 i ψ) :=
  Test.sum _ fun _ => (h.deriv _).sq.div_const 2
lemma Test.kin (h : Test ψ) : Test (kinetic ψ) := Test.sum _ fun i => h.kin1 i

/-- The potential in symmetric form. The diagonal terms are `1 / 0 = 0`. -/
def pot (Z : ℝ) (x : Conf n) : ℝ := (∑ i, ∑ j, 1 / ‖x i - x j‖) / 2 - ∑ i, Z / ‖x i‖

/-- The potential that electron `a` feels. -/
def pot1 (Z : ℝ) (a : Fin n) (x : Conf n) : ℝ := ∑ j, 1 / ‖x a - x j‖ - Z / ‖x a‖

lemma potential_eq (Z : ℝ) (x : Conf n) : potential [(Z, !₂[0, 0, 0])] x = pot Z x := by
  have h0 : (!₂[0, 0, 0] : Space) = 0 := by ext k; /-> k : Fin 3  ⊢ !₂[0, 0, 0].ofLp k = WithLp.ofLp 0 k -/ fin_cases k <;> simp
  have h1 : ∀ i j, 1 / ‖x i - x j‖ = (if j < i then 1 / ‖x i - x j‖ else 0) +
      (if i < j then 1 / ‖x j - x i‖ else 0) := by
    intro i j
    --> i j : Fin n
    rcases lt_trichotomy i j with h | h | h
    --> h : i < j
    · simp [h, h.not_gt, norm_sub_rev]
    --> h : i = j
    · simp [h]
    --> h : j < i
    · simp [h, h.not_gt]
  have h2 : ∑ i, ∑ j, 1 / ‖x i - x j‖ = 2 * ∑ i, ∑ j ∈ Iio i, 1 / ‖x i - x j‖ := by
    rw [sum_congr rfl fun i _ => sum_congr rfl fun j _ => h1 i j]
    --> ⊢ ∑ i, ∑ j, ((if j < i then 1 / ‖x i - x j‖ else 0) + if i < j then 1 / ‖x j - x i‖ else 0) = 2 * ∑ i, ∑ j < i, 1 / ‖x i - x j‖
    simp only [sum_add_distrib]
    --> ⊢ ((∑ x_1, ∑ x_2, if x_2 < x_1 then 1 / ‖x x_1 - x x_2‖ else 0) + ∑ x_1, ∑ x_2, if x_1 < x_2 then 1 / ‖x x_2 - x x_1‖ else 0) = 2 * ∑ i, ∑ j < i, 1 / ‖x i - x j‖
    rw [two_mul]
    --> ⊢ … = ∑ i, ∑ j < i, 1 / ‖x i - x j‖ + ∑ i, ∑ j < i, 1 / ‖x i - x j‖
    congr 1
    --> ⊢ (∑ x_1, ∑ x_2, if x_2 < x_1 then 1 / ‖x x_1 - x x_2‖ else 0) = ∑ i, ∑ j < i, 1 / ‖x i - x j‖
    · simp only [← sum_filter, filter_gt_eq_Iio]
    --> ⊢ (∑ x_1, ∑ x_2, if x_1 < x_2 then 1 / ‖x x_2 - x x_1‖ else 0) = ∑ i, ∑ j < i, 1 / ‖x i - x j‖
    · rw [sum_comm]; /-> ⊢ (∑ y, ∑ x_1, if x_1 < y then 1 / ‖x y - x x_1‖ else 0) = ∑ i, ∑ j < i, 1 / ‖x i - x j‖ -/ simp only [← sum_filter, filter_gt_eq_Iio]
  rw [pot, h2]; /-> ⊢ potential [(Z, !₂[0, 0, 0])] x = (2 * ∑ i, ∑ j < i, 1 / ‖x i - x j‖) / 2 - ∑ i, Z / ‖x i‖ -/ simp [potential, h0]

lemma Test.int_nuc (h : Test ψ) (Z : ℝ) (i : Fin n) : Integrable fun x => Z / ‖x i‖ * ψ x ^ 2 := by
  have := (hydrogen h (.proj i) (dir i) (by simp [dir]) zero_le_one).1.const_mul Z
  --> this : Integrable (fun x => Z * (1 / ‖(ContinuousLinearMap.proj i) x‖ * ψ x ^ 2)) volume
  refine this.congr (ae_of_all _ fun x => ?_)
  --> x : Conf n
  --> ⊢ (fun x => Z * (1 / ‖(ContinuousLinearMap.proj i) x‖ * ψ x ^ 2)) x = (fun x => Z / ‖x i‖ * ψ x ^ 2) x
  simp; /-> ⊢ Z * (‖x i‖⁻¹ * ψ x ^ 2) = Z / ‖x i‖ * ψ x ^ 2 -/ ring

lemma Test.int_rep (h : Test ψ) (i j : Fin n) :
    Integrable fun x => 1 / ‖x i - x j‖ * ψ x ^ 2 := by
  by_cases hij : j = i
  --> hij : j = i
  · simp [hij]
  --> hij : ¬j = i
  · obtain ⟨L, hL⟩ : ∃ L : Conf n →L[ℝ] Space, ∀ x, L x = x i - x j :=
      ⟨(.proj i : Conf n →L[ℝ] Space) - (.proj j : Conf n →L[ℝ] Space), fun _ => rfl⟩
    simpa only [hL] using (hydrogen h L (dir i) (by simp [hL, dir, hij]) zero_le_one).1

lemma Test.int_pot1 (h : Test ψ) (Z : ℝ) (a : Fin n) :
    Integrable fun x => pot1 Z a x * ψ x ^ 2 := by
  simp only [pot1, sub_mul, sum_mul]
  --> ⊢ Integrable (fun x => ∑ i, 1 / ‖x a - x i‖ * ψ x ^ 2 - Z / ‖x a‖ * ψ x ^ 2) volume
  exact (integrable_finsetSum _ fun j _ => h.int_rep a j).sub (h.int_nuc Z a)

lemma Test.int_pot (h : Test ψ) (Z : ℝ) : Integrable fun x => pot Z x * ψ x ^ 2 := by
  simp only [pot, sub_mul, div_mul_eq_mul_div _ (2 : ℝ), sum_mul]
  --> ⊢ Integrable (fun x => (∑ x_1, ∑ i, 1 / ‖x x_1 - x i‖ * ψ x ^ 2) / 2 - ∑ i, Z / ‖x i‖ * ψ x ^ 2) volume
  exact ((integrable_finsetSum _ fun i _ => integrable_finsetSum _ fun j _ =>
    h.int_rep i j).div_const 2).sub (integrable_finsetSum _ fun i _ => h.int_nuc Z i)

/-- The density of the quadratic form of `H - E`. -/
def dens (Z E : ℝ) (ψ : Conf n → ℝ) (x : Conf n) : ℝ :=
  kinetic ψ x + pot Z x * ψ x ^ 2 - E * ψ x ^ 2

lemma Test.int_dens (h : Test ψ) (Z E : ℝ) : Integrable (dens Z E ψ) :=
  (h.kin.int.add (h.int_pot Z)).sub (h.sq.const_mul E).int

/-- The quadratic form of `H - E`. -/
def Q (Z E : ℝ) (ψ : Conf n → ℝ) : ℝ := ∫ x, dens Z E ψ x

lemma Q_eq (h : Test ψ) (Z E : ℝ) :
    Q Z E ψ = (∫ x, kinetic ψ x + pot Z x * ψ x ^ 2) - E * ∫ x, ψ x ^ 2 := by
  rw [← integral_const_mul]
  --> ⊢ Q Z E ψ = (∫ (x : Fin n → Space), kinetic ψ x + pot Z x * ψ x ^ 2) - ∫ (a : Conf n), E * ψ a ^ 2
  exact integral_sub (h.kin.int.add (h.int_pot Z)) (h.sq.const_mul E).int

/-- Antisymmetry in the electrons of `A`. -/
def AntiOn (A : Finset (Fin n)) (ψ : Conf n → ℝ) : Prop :=
  ∀ i ∈ A, ∀ j ∈ A, i ≠ j → ∀ x, ψ (x ∘ Equiv.swap i j) = -ψ x

lemma AntiOn.mono {A B : Finset (Fin n)} (h : AntiOn A ψ) (hB : B ⊆ A) : AntiOn B ψ :=
  fun i hi j hj => h i (hB hi) j (hB hj)

/-- `H ≥ E` when the electrons of `S` have spin up and the others spin down. -/
def Low (Z E : ℝ) (S : Finset (Fin n)) : Prop :=
  ∀ ψ : Conf n → ℝ, Test ψ → AntiOn S ψ → AntiOn Sᶜ ψ → 0 ≤ Q Z E ψ

lemma energyAtLeast_iff_low (up : ℕ) (Z E : ℝ) :
    EnergyAtLeast n up [(Z, !₂[0, 0, 0])] E ↔ Low Z E (univ.filter fun i : Fin n => i.val < up) := by
  simp only [EnergyAtLeast, potential_eq]
  --> ⊢ (∀ (ψ : (Fin n → Space) → ℝ), ContDiff ℝ (↑⊤) ψ → HasCompactSupport ψ → (∀ (i j : Fin n), i ≠ j → (↑i < up ↔ ↑j < up) → ∀ (x : Fin n → Space), ψ (x ∘ ⇑(Equiv.swap i j)) = -ψ x) → E * ∫ (x : Fin n → Space), ψ x ^ 2 ≤ ∫ (x : Fin n → Space), kinetic ψ x + pot Z x * ψ x ^ 2) ↔ Low Z E {i | ↑i < up}
  constructor
  --> ⊢ … → Low Z E {i | ↑i < up}
  · intro H ψ h h1 h2
    --> H : ∀ (ψ : (Fin n → Space) → ℝ), ContDiff ℝ (↑⊤) ψ → HasCompactSupport ψ → (∀ (i j : Fin n), i ≠ j → (↑i < up ↔ ↑j < up) → ∀ (x : Fin n → Space), ψ (x ∘ ⇑(Equiv.swap i j)) = -ψ x) → E * ∫ (x : Fin n → Space), ψ x ^ 2 ≤ ∫ (x : Fin n → Space), kinetic ψ x + pot Z x * ψ x ^ 2
    --> ψ : Conf n → ℝ;  h : Test ψ;  h1 : AntiOn {i | ↑i < up} ψ;  h2 : AntiOn {i | ↑i < up}ᶜ ψ
    --> ⊢ 0 ≤ Q Z E ψ
    rw [Q_eq h, sub_nonneg]
    --> ⊢ E * ∫ (x : Conf n), ψ x ^ 2 ≤ ∫ (x : Fin n → Space), kinetic ψ x + pot Z x * ψ x ^ 2
    refine H ψ h.sm h.supp fun i j hij hu => ?_
    --> i j : Fin n;  hij : i ≠ j;  hu : ↑i < up ↔ ↑j < up
    --> ⊢ ∀ (x : Fin n → Space), ψ (x ∘ ⇑(Equiv.swap i j)) = -ψ x
    by_cases hi : i.val < up
    --> hi : ↑i < up
    · exact h1 i (by simpa) j (by simpa using hu.1 hi) hij
    --> hi : ¬↑i < up
    · exact h2 i (by simp; omega) j (by simp; omega) hij
  --> ⊢ Low Z E {i | ↑i < up} → ∀ (ψ : (Fin n → Space) → ℝ), …
  · intro H ψ h1 h2 h3
    --> H : Low Z E {i | ↑i < up};  ψ : (Fin n → Space) → ℝ;  h1 : ContDiff ℝ (↑⊤) ψ
    --> h2 : HasCompactSupport ψ
    --> h3 : ∀ (i j : Fin n), i ≠ j → (↑i < up ↔ ↑j < up) → ∀ (x : Fin n → Space), ψ (x ∘ ⇑(Equiv.swap i j)) = -ψ x
    rw [← sub_nonneg, ← Q_eq ⟨h1, h2⟩]
    --> ⊢ 0 ≤ Q Z E ψ
    refine H ψ ⟨h1, h2⟩ ?_ ?_ <;>
      exact fun i hi j hj hij => h3 i j hij (by simp at hi hj; omega)

end Ion
end

-- needs: Basic
/-! ## Antisymmetrisation, and the smallest spin projection has the lowest energy -/
noncomputable section
namespace Ion
open Finset Equiv

variable {n : ℕ} {ψ φ : Conf n → ℝ} {A S : Finset (Fin n)} {a : Fin n}

/-- The action of a permutation of the electrons. -/
def act (σ : Perm (Fin n)) : (Conf n → ℝ) →ₗ[ℝ] Conf n → ℝ :=
  LinearMap.funLeft ℝ ℝ fun x => x ∘ σ

lemma act_apply (σ : Perm (Fin n)) (ψ : Conf n → ℝ) (x : Conf n) : act σ ψ x = ψ (x ∘ σ) := rfl
lemma act_act (σ τ : Perm (Fin n)) (ψ : Conf n → ℝ) : act σ (act τ ψ) = act (σ * τ) ψ := rfl
lemma act_swap_swap (i j : Fin n) (ψ : Conf n → ℝ) : act (swap i j) (act (swap i j) ψ) = ψ := by
  rw [act_act, swap_mul_self]; /-> ⊢ (act 1) ψ = ψ -/ rfl

lemma antiOn_iff : AntiOn A ψ ↔ ∀ i ∈ A, ∀ j ∈ A, i ≠ j → act (swap i j) ψ = -ψ := by
  simp only [AntiOn, funext_iff, act_apply, Pi.neg_apply]

/-- Antisymmetrise electron `a` with those of `A`. -/
def asym (a : Fin n) (A : Finset (Fin n)) (ψ : Conf n → ℝ) : Conf n → ℝ :=
  ψ - ∑ b ∈ A, act (swap a b) ψ

lemma act_asym (σ : Perm (Fin n)) (ha : σ a = a) (hA : ∀ b, b ∈ A ↔ σ b ∈ A) (h : act σ ψ = -ψ) :
    act σ (asym a A ψ) = -asym a A ψ := by
  have : ∑ b ∈ A, act σ (act (swap a b) ψ) = ∑ b ∈ A, -act (swap a b) ψ := by
    refine sum_equiv σ hA fun b _ => ?_
    --> b : Fin n;  x✝ : b ∈ A  ⊢ (act σ) ((act (swap a b)) ψ) = -(act (swap a (σ b))) ψ
    rw [act_act, mul_swap_eq_swap_mul, ← act_act, h, ha, map_neg]
  rw [asym, map_sub, map_sum, this, h, sum_neg_distrib]; /-> ⊢ -ψ - -∑ x ∈ A, (act (swap a x)) ψ = -(ψ - ∑ b ∈ A, (act (swap a b)) ψ) -/ abel

lemma AntiOn.asym_other (h : AntiOn S ψ) (ha : a ∉ S) (hA : ∀ i ∈ S, i ∉ A) :
    AntiOn S (asym a A ψ) := by
  rw [antiOn_iff] at h ⊢
  --> h : ∀ i ∈ S, ∀ j ∈ S, i ≠ j → (act (swap i j)) ψ = -ψ
  --> ⊢ ∀ i ∈ S, ∀ j ∈ S, i ≠ j → (act (swap i j)) (asym a A ψ) = -asym a A ψ
  intro i hi j hj hij
  --> i : Fin n;  hi : i ∈ S;  j : Fin n;  hj : j ∈ S;  hij : i ≠ j
  refine act_asym _ ?_ (fun b => ?_) (h i hi j hj hij) <;> grind

lemma AntiOn.asym_insert (h : AntiOn A ψ) (ha : a ∉ A) : AntiOn (insert a A) (asym a A ψ) := by
  rw [antiOn_iff] at h ⊢
  --> h : ∀ i ∈ A, ∀ j ∈ A, i ≠ j → (act (swap i j)) ψ = -ψ
  --> ⊢ ∀ i ∈ insert a A, ∀ j ∈ insert a A, i ≠ j → (act (swap i j)) (asym a A ψ) = -asym a A ψ
  have key : ∀ j ∈ A, act (swap a j) (asym a A ψ) = -asym a A ψ := by
    intro j hj
    --> j : Fin n;  hj : j ∈ A
    have : ∑ b ∈ A.erase j, act (swap a j) (act (swap a b) ψ) =
        ∑ b ∈ A.erase j, -act (swap a b) ψ := by
      refine sum_congr rfl fun b hb => ?_
      --> b : Fin n;  hb : b ∈ A.erase j  ⊢ (act (swap a j)) ((act (swap a b)) ψ) = -(act (swap a b)) ψ
      obtain ⟨h1, h2⟩ := mem_erase.1 hb
      --> h1 : b ≠ j;  h2 : b ∈ A
      have : swap a j * swap a b = swap a b * swap b j := by
        refine Equiv.ext fun c => ?_
        --> c : Fin n  ⊢ (swap a j * swap a b) c = (swap a b * swap b j) c
        simp only [Perm.mul_apply]; /-> ⊢ (swap a j) ((swap a b) c) = (swap a b) ((swap b j) c) -/ grind
      rw [act_act, this, ← act_act, h b h2 j hj h1, map_neg]
    rw [asym, ← add_sum_erase _ _ hj, map_sub, map_add, map_sum, this, act_swap_swap,
      sum_neg_distrib]
    --> ⊢ (act (swap a j)) ψ - (ψ + -∑ x ∈ A.erase j, (act (swap a x)) ψ) = -(ψ - ((act (swap a j)) ψ + ∑ x ∈ A.erase j, (act (swap a x)) ψ))
    abel
  intro i hi j hj hij
  --> i : Fin n;  hi : i ∈ insert a A;  j : Fin n;  hj : j ∈ insert a A;  hij : i ≠ j
  rcases mem_insert.1 hi with hi | hi <;> rcases mem_insert.1 hj with hj | hj
  --> hi : i = a;  hj : j = a
  · exact absurd (hi.trans hj.symm) hij
  --> hi : i = a;  hj : j ∈ A
  · rw [hi]; /-> ⊢ (act (swap a j)) (asym a A ψ) = -asym a A ψ -/ exact key j hj
  --> hi : i ∈ A;  hj : j = a
  · rw [hj, swap_comm]; /-> ⊢ (act (swap a i)) (asym a A ψ) = -asym a A ψ -/ exact key i hi
  --> hi : i ∈ A;  hj : j ∈ A
  · refine act_asym _ ?_ (fun b => ?_) (h i hi j hj hij) <;> clear key h <;> grind

/-- A symmetric bilinear form on `V` that is invariant under permutations. -/
structure Form (V : Submodule ℝ (Conf n → ℝ)) (B : (Conf n → ℝ) → (Conf n → ℝ) → ℝ) : Prop where
  mem : ∀ σ, ∀ f ∈ V, act σ f ∈ V
  symm : ∀ f g, B f g = B g f
  lin : ∀ f ∈ V, ∀ g ∈ V, ∀ h ∈ V, ∀ c : ℝ, B f (g + c • h) = B f g + c * B f h
  inv : ∀ σ, ∀ f ∈ V, ∀ g ∈ V, B (act σ f) (act σ g) = B f g

section
variable {V : Submodule ℝ (Conf n → ℝ)} {B : (Conf n → ℝ) → (Conf n → ℝ) → ℝ}

lemma asym_mem (hV : ∀ σ, ∀ f ∈ V, act σ f ∈ V) (h : ψ ∈ V) : asym a A ψ ∈ V :=
  V.sub_mem h (V.sum_mem fun _ _ => hV _ _ h)

lemma Form.asym_right (F : Form V B) (hφ : φ ∈ V) (hψ : ψ ∈ V) :
    B φ (asym a A ψ) = B φ ψ - ∑ b ∈ A, B φ (act (swap a b) ψ) := by
  induction A using Finset.induction_on with
  --> ⊢ B φ (asym a ∅ ψ) = B φ ψ - ∑ b ∈ ∅, B φ ((act (swap a b)) ψ)
  | empty => simp [asym]
  | insert b A hb ih =>
    --> b : Fin n;  hb : b ∉ A;  ih : B φ (asym a A ψ) = B φ ψ - ∑ b ∈ A, B φ ((act (swap a b)) ψ)
    --> ⊢ B φ (asym a (insert b A) ψ) = B φ ψ - ∑ b ∈ insert b A, B φ ((act (swap a b)) ψ)
    have : asym a (insert b A) ψ = asym a A ψ + (-1 : ℝ) • act (swap a b) ψ := by
      simp only [asym, sum_insert hb]; /-> ⊢ ψ - ((act (swap a b)) ψ + ∑ b ∈ A, (act (swap a b)) ψ) = ψ - ∑ b ∈ A, (act (swap a b)) ψ + -1 • (act (swap a b)) ψ -/ module
    rw [this, F.lin _ hφ _ (asym_mem F.mem hψ) _ (F.mem _ _ hψ), ih, sum_insert hb]; /-> ⊢ B φ ψ - ∑ b ∈ A, B φ ((act (swap a b)) ψ) + -1 * B φ ((act (swap a b)) ψ) = B φ ψ - (B φ ((act (swap a b)) ψ) + ∑ x ∈ A, B φ ((act (swap a x)) ψ)) -/ ring

lemma Form.asym_anti (F : Form V B) (hφ : φ ∈ V) (hψ : ψ ∈ V) (ha : a ∉ A)
    (h : AntiOn (insert a A) φ) : B φ (asym a A ψ) = (#A + 1) * B φ ψ := by
  have : ∀ b ∈ A, B φ (act (swap a b) ψ) = -B φ ψ := by
    intro b hb
    --> b : Fin n;  hb : b ∈ A
    rw [← F.inv (swap a b) _ hφ _ (F.mem _ _ hψ), act_swap_swap,
      antiOn_iff.1 h a (by simp) b (by simp [hb]) (by grind), F.symm,
      show -φ = φ + (-2 : ℝ) • φ by module, F.lin _ hψ _ hφ _ hφ, F.symm]
    --> ⊢ B φ ψ + -2 * B φ ψ = -B φ ψ
    ring
  rw [F.asym_right hφ hψ, sum_congr rfl this]; simp; /-> ⊢ B φ ψ + ↑(#A) * B φ ψ = (↑(#A) + 1) * B φ ψ -/ ring

lemma Form.asym_self (F : Form V B) (hψ : ψ ∈ V) (ha : a ∉ A) (h : AntiOn A ψ) :
    B (asym a A ψ) (asym a A ψ) = (#A + 1) * (B ψ ψ - ∑ b ∈ A, B ψ (act (swap a b) ψ)) := by
  rw [F.asym_anti (asym_mem F.mem hψ) hψ ha (h.asym_insert ha), F.symm, F.asym_right hψ hψ]

end

lemma perm_preserving (σ : Perm (Fin n)) : MeasurePreserving fun x : Conf n => x ∘ σ :=
  volume_preserving_arrowCongr' σ.symm (.refl Space) (.id _)

lemma integral_perm (σ : Perm (Fin n)) (f : Conf n → ℝ) : ∫ x : Conf n, f (x ∘ σ) = ∫ x, f x :=
  (volume_preserving_arrowCongr' σ.symm (.refl Space) (.id _)).integral_comp' f

def L2 (n : ℕ) : Submodule ℝ (Conf n → ℝ) where
  carrier := {f | MemLp f 2 volume}
  add_mem' hf hg := MemLp.add hf hg
  zero_mem' := MemLp.zero
  smul_mem' c _ h := MemLp.const_smul h c

lemma formL2 : Form (L2 n) fun f g => ∫ x, f x * g x where
  mem σ f hf := (show MemLp f 2 volume from hf).comp_measurePreserving (perm_preserving σ)
  symm f g := by simp only [mul_comm]
  lin f hf g hg h hh c := by
    --> ⊢ ∫ (x : Conf n), f x * (g + c • h) x = (∫ (x : Conf n), f x * g x) + c * ∫ (x : Conf n), f x * h x
    have h1 : Integrable fun x => f x * g x := MemLp.integrable_mul (p := 2) (q := 2) hf hg
    have h2 : Integrable fun x => f x * h x := MemLp.integrable_mul (p := 2) (q := 2) hf hh
    rw [← integral_const_mul, ← integral_add h1 (h2.const_mul c)]
    --> ⊢ ∫ (x : Conf n), f x * (g + c • h) x = ∫ (a : Conf n), f a * g a + c * (f a * h a)
    congr 1; ext x; simp; /-> x : Conf n  ⊢ f x * (g x + c * h x) = f x * g x + c * (f x * h x) -/ ring
  inv σ f _ g _ := integral_perm σ fun x => f x * g x

/-- The Pauli principle, in terms of exchange integrals. -/
lemma exchange_le (hψ : MemLp ψ 2) (ha : a ∉ A) (h : AntiOn A ψ) :
    ∑ b ∈ A, ∫ x, ψ x * act (swap a b) ψ x ≤ ∫ x, ψ x * ψ x := by
  have := (integral_nonneg fun x => mul_self_nonneg _).trans_eq (formL2.asym_self hψ ha h)
  --> this : 0 ≤ (↑(#A) + 1) * ((∫ (x : Conf n), ψ x * ψ x) - ∑ b ∈ A, ∫ (x : Conf n), ψ x * (act (swap a b)) ψ x)
  exact sub_nonneg.1 (nonneg_of_mul_nonneg_right this (by positivity))

def Tests (n : ℕ) : Submodule ℝ (Conf n → ℝ) where
  carrier := {f | Test f}
  add_mem' := Test.add
  zero_mem' := Test.zero
  smul_mem' c _ h := Test.const_mul h c

lemma Test.memLp (h : Test ψ) : MemLp ψ 2 := h.cont.memLp_of_hasCompactSupport h.supp

def permL (σ : Perm (Fin n)) : Conf n ≃L[ℝ] Conf n :=
  (LinearEquiv.funCongrLeft ℝ Space σ).toContinuousLinearEquiv

lemma Test.act (h : Test ψ) (σ : Perm (Fin n)) : Test (act σ ψ) :=
  ⟨h.sm.comp (permL σ).contDiff, h.supp.comp_homeomorph (permL σ).toHomeomorph⟩

lemma fderiv_act (σ : Perm (Fin n)) (x : Conf n) (i : Fin n) (k : Fin 3) :
    fderiv ℝ (act σ ψ) x (dir (σ i) k) = fderiv ℝ ψ (x ∘ σ) (dir i k) := by
  rw [show act σ ψ = ψ ∘ permL σ from rfl, (permL σ).comp_right_fderiv]
  --> ⊢ (fderiv ℝ ψ ((permL σ) x) ∘SL ↑(permL σ)) (dir (σ i) k) = (fderiv ℝ ψ (x ∘ ⇑σ)) (dir i k)
  change fderiv ℝ ψ (x ∘ σ) (dir (σ i) k ∘ σ) = _
  --> ⊢ (fderiv ℝ ψ (x ∘ ⇑σ)) (dir (σ i) k ∘ ⇑σ) = (fderiv ℝ ψ (x ∘ ⇑σ)) (dir i k)
  congr 1; funext j; /-> j : Fin n  ⊢ (dir (σ i) k ∘ ⇑σ) j = dir i k j -/ simp [dir, Pi.single_apply]

def bdens (Z E : ℝ) (f g : Conf n → ℝ) (x : Conf n) : ℝ :=
  (∑ i, ∑ k, fderiv ℝ f x (dir i k) * fderiv ℝ g x (dir i k) / 2) + (pot Z x - E) * (f x * g x)

/-- The bilinear form of `H - E`. -/
def BQ (Z E : ℝ) (f g : Conf n → ℝ) : ℝ := ∫ x, bdens Z E f g x

variable {Z E : ℝ}

lemma bdens_self (x : Conf n) : bdens Z E ψ ψ x = dens Z E ψ x := by
  simp only [bdens, dens, kinetic_eq, kin1, pow_two]; /-> ⊢ ∑ i, ∑ k, (fderiv ℝ ψ x) (dir i k) * (fderiv ℝ ψ x) (dir i k) / 2 + (pot Z x - E) * (ψ x * ψ x) = ∑ i, ∑ x_1, (fderiv ℝ ψ x) (dir i x_1) * (fderiv ℝ ψ x) (dir i x_1) / 2 + pot Z x * (ψ x * ψ x) - E * (ψ x * ψ x) -/ ring

lemma BQ_self : BQ Z E ψ ψ = Q Z E ψ := by simp only [BQ, Q, bdens_self]

lemma bdens_symm (f g : Conf n → ℝ) (x : Conf n) : bdens Z E f g x = bdens Z E g f x := by
  simp only [bdens, mul_comm]

lemma bdens_lin (f : Conf n → ℝ) (hψ : Test ψ) (hφ : Test φ) (c : ℝ) (x : Conf n) :
    bdens Z E f (ψ + c • φ) x = bdens Z E f ψ x + c * bdens Z E f φ x := by
  have := ((hψ.diff x).hasFDerivAt.add ((hφ.diff x).hasFDerivAt.const_smul c)).fderiv
  --> this : fderiv ℝ (ψ + c • φ) x = fderiv ℝ ψ x + c • fderiv ℝ φ x
  simp only [bdens, this]
  --> ⊢ ∑ x_1, ∑ x_2, (fderiv ℝ f x) (dir x_1 x_2) * (fderiv ℝ ψ x + c • fderiv ℝ φ x) (dir x_1 x_2) / 2 + (pot Z x - E) * (f x * (ψ + c • φ) x) = ∑ i, ∑ k, (fderiv ℝ f x) (dir i k) * (fderiv ℝ ψ x) (dir i k) / 2 + (pot Z x - E) * (f x * ψ x) + c * (∑ i, ∑ k, (fderiv ℝ f x) (dir i k) * (fderiv ℝ φ x) (dir i k) / 2 + (pot Z x - E) * (f x * φ x))
  rw [mul_add c, add_add_add_comm]
  --> ⊢ … = … + c * … + ((pot Z x - E) * (f x * ψ x) + c * ((pot Z x - E) * (f x * φ x)))
  congr 1
  --> ⊢ ∑ x_1, ∑ x_2, (fderiv ℝ f x) (dir x_1 x_2) * (fderiv ℝ ψ x + c • fderiv ℝ φ x) (dir x_1 x_2) / 2 = ∑ i, ∑ k, (fderiv ℝ f x) (dir i k) * (fderiv ℝ ψ x) (dir i k) / 2 + c * ∑ i, ∑ k, (fderiv ℝ f x) (dir i k) * (fderiv ℝ φ x) (dir i k) / 2
  · simp only [mul_sum, ← sum_add_distrib]
    --> ⊢ … = ∑ x_1, ∑ x_2, ((fderiv ℝ f x) (dir x_1 x_2) * (fderiv ℝ ψ x) (dir x_1 x_2) / 2 + c * ((fderiv ℝ f x) (dir x_1 x_2) * (fderiv ℝ φ x) (dir x_1 x_2) / 2))
    refine sum_congr rfl fun i _ => sum_congr rfl fun k _ => ?_
    --> i : Fin n;  x✝¹ : i ∈ univ;  k : Fin 3;  x✝ : k ∈ univ
    --> ⊢ (fderiv ℝ f x) (dir i k) * (fderiv ℝ ψ x + c • fderiv ℝ φ x) (dir i k) / 2 = (fderiv ℝ f x) (dir i k) * (fderiv ℝ ψ x) (dir i k) / 2 + c * ((fderiv ℝ f x) (dir i k) * (fderiv ℝ φ x) (dir i k) / 2)
    simp; /-> ⊢ (fderiv ℝ f x) (dir i k) * ((fderiv ℝ ψ x) (dir i k) + c * (fderiv ℝ φ x) (dir i k)) / 2 = … -/ ring
  --> ⊢ (pot Z x - E) * (f x * (ψ + c • φ) x) = (pot Z x - E) * (f x * ψ x) + c * ((pot Z x - E) * (f x * φ x))
  · simp; /-> ⊢ (pot Z x - E) * (f x * (ψ x + c * φ x)) = (pot Z x - E) * (f x * ψ x) + c * ((pot Z x - E) * (f x * φ x)) -/ ring

lemma int_bdens (hψ : Test ψ) (hφ : Test φ) : Integrable (bdens Z E ψ φ) := by
  have h : Test (ψ + (1 : ℝ) • φ) := hψ.add (hφ.const_mul 1)
  refine ((((h.int_dens Z E).sub (hψ.int_dens Z E)).sub (hφ.int_dens Z E)).div_const 2).congr
    (ae_of_all _ fun x => ?_)
  --> x : Conf n  ⊢ (fun x => (dens Z E (ψ + 1 • φ) - dens Z E ψ - dens Z E φ) x / 2) x = bdens Z E ψ φ x
  simp only [Pi.sub_apply, ← bdens_self]
  --> ⊢ (bdens Z E (ψ + 1 • φ) (ψ + 1 • φ) x - bdens Z E ψ ψ x - bdens Z E φ φ x) / 2 = bdens Z E ψ φ x
  rw [bdens_lin _ hψ hφ, bdens_symm _ ψ, bdens_symm _ φ, bdens_lin _ hψ hφ, bdens_lin _ hψ hφ,
    bdens_symm φ ψ]
  --> ⊢ (bdens Z E ψ ψ x + 1 * bdens Z E ψ φ x + 1 * (bdens Z E ψ φ x + 1 * bdens Z E φ φ x) - bdens Z E ψ ψ x - bdens Z E φ φ x) / 2 = bdens Z E ψ φ x
  ring

lemma pot_perm (σ : Perm (Fin n)) (x : Conf n) : pot Z (x ∘ σ) = pot Z x := by
  unfold pot
  --> ⊢ (∑ i, ∑ j, 1 / ‖(x ∘ ⇑σ) i - (x ∘ ⇑σ) j‖) / 2 - ∑ i, Z / ‖(x ∘ ⇑σ) i‖ = (∑ i, ∑ j, 1 / ‖x i - x j‖) / 2 - ∑ i, Z / ‖x i‖
  congr 1
  --> ⊢ (∑ i, ∑ j, 1 / ‖(x ∘ ⇑σ) i - (x ∘ ⇑σ) j‖) / 2 = (∑ i, ∑ j, 1 / ‖x i - x j‖) / 2
  · congr 1
    --> ⊢ ∑ i, ∑ j, 1 / ‖(x ∘ ⇑σ) i - (x ∘ ⇑σ) j‖ = ∑ i, ∑ j, 1 / ‖x i - x j‖
    exact Fintype.sum_equiv σ _ _ fun i => Fintype.sum_equiv σ _ _ fun j => rfl
  --> ⊢ ∑ i, Z / ‖(x ∘ ⇑σ) i‖ = ∑ i, Z / ‖x i‖
  · exact Fintype.sum_equiv σ _ _ fun i => rfl

lemma formQ (Z E : ℝ) : Form (Tests n) (BQ Z E) where
  mem σ f hf := Test.act hf σ
  symm f g := by simp only [BQ, bdens_symm f g]
  lin f hf g hg h hh c := by
    --> ⊢ BQ Z E f (g + c • h) = BQ Z E f g + c * BQ Z E f h
    simp only [BQ, bdens_lin f hg hh]
    --> ⊢ ∫ (x : Conf n), bdens Z E f g x + c * bdens Z E f h x = (∫ (x : Conf n), bdens Z E f g x) + c * ∫ (x : Conf n), bdens Z E f h x
    rw [integral_add (int_bdens hf hg) ((int_bdens hf hh).const_mul c), integral_const_mul]
  inv σ f _ g _ := by
    --> ⊢ BQ Z E ((act σ) f) ((act σ) g) = BQ Z E f g
    rw [BQ, BQ, ← integral_perm σ (bdens Z E f g)]
    --> ⊢ ∫ (x : Conf n), bdens Z E ((act σ) f) ((act σ) g) x = ∫ (x : Conf n), bdens Z E f g (x ∘ ⇑σ)
    congr 1; ext x
    --> x : Conf n  ⊢ bdens Z E ((act σ) f) ((act σ) g) x = bdens Z E f g (x ∘ ⇑σ)
    simp only [bdens, pot_perm, act_apply]
    --> ⊢ ∑ i, ∑ k, (fderiv ℝ ((act σ) f) x) (dir i k) * (fderiv ℝ ((act σ) g) x) (dir i k) / 2 + (pot Z x - E) * (f (x ∘ ⇑σ) * g (x ∘ ⇑σ)) = ∑ i, ∑ k, (fderiv ℝ f (x ∘ ⇑σ)) (dir i k) * (fderiv ℝ g (x ∘ ⇑σ)) (dir i k) / 2 + (pot Z x - E) * (f (x ∘ ⇑σ) * g (x ∘ ⇑σ))
    rw [← Equiv.sum_comp σ]
    --> ⊢ ∑ i, ∑ k, (fderiv ℝ ((act σ) f) x) (dir (σ i) k) * (fderiv ℝ ((act σ) g) x) (dir (σ i) k) / 2 + … = …
    simp only [fderiv_act]

lemma Q_smul (h : Test ψ) (c : ℝ) : Q Z E (c • ψ) = c ^ 2 * Q Z E ψ := by
  have F := formQ (n := n) Z E
  --> F : Form (Tests n) (BQ Z E)
  have h1 : ∀ f, Test f → BQ Z E f (c • ψ) = c * BQ Z E f ψ := fun f hf => by
    --> f : Conf n → ℝ;  hf : Test f  ⊢ BQ Z E f (c • ψ) = c * BQ Z E f ψ
    rw [show c • ψ = ψ + (c - 1) • ψ by module, F.lin f hf ψ h ψ h]; /-> ⊢ BQ Z E f ψ + (c - 1) * BQ Z E f ψ = c * BQ Z E f ψ -/ ring
  rw [← BQ_self, h1 (c • ψ) (h.const_mul c), F.symm, h1 ψ h, BQ_self]; /-> ⊢ c * (c * Q Z E ψ) = c ^ 2 * Q Z E ψ -/ ring

/-- A Rayleigh quotient attains its minimum in finite dimensions. -/
lemma rayleigh {W : Type} [AddCommGroup W] [Module ℝ W] [FiniteDimensional ℝ W] [Nontrivial W]
    (B G : LinearMap.BilinForm ℝ W) (hG : ∀ w, w ≠ 0 → 0 < G w w) :
    ∃ (v : W) (l : ℝ), v ≠ 0 ∧ B v v = l * G v v ∧ ∀ w, l * G w w ≤ B w w := by
  let e := (Module.finBasis ℝ W).equivFun
  let _ : NormedAddCommGroup W := NormedAddCommGroup.induced W _ e e.injective
  let _ : NormedSpace ℝ W := NormedSpace.induced ℝ W _ e
  have hc : ∀ B : LinearMap.BilinForm ℝ W, Continuous fun w => B w w := fun B =>
    (LinearMap.toContinuousLinearMap.toLinearMap ∘ₗ B).continuous_of_finiteDimensional.clm_apply
      continuous_id
  have h0 : ∀ w ∈ Metric.sphere (0 : W) 1, w ≠ 0 := by rintro w hw rfl; /-> hw : 0 ∈ Metric.sphere 0 1  ⊢ False -/ simp at hw
  obtain ⟨v, hv, hm⟩ := (isCompact_sphere (0 : W) 1).exists_isMinOn
    (NormedSpace.sphere_nonempty.2 zero_le_one)
    ((hc B).continuousOn.div (hc G).continuousOn fun w hw => (hG w (h0 w hw)).ne')
  --> v : W;  hv : v ∈ Metric.sphere 0 1
  --> hm : IsMinOn ((fun w => (B w) w) / fun w => (G w) w) (Metric.sphere 0 1) v
  refine ⟨v, B v v / G v v, h0 v hv, (div_mul_cancel₀ _ (hG v (h0 v hv)).ne').symm, fun w => ?_⟩
  --> w : W  ⊢ (B v) v / (G v) v * (G w) w ≤ (B w) w
  by_cases hw : w = 0
  --> hw : w = 0
  · simp [hw]
  --> hw : ¬w = 0
  rw [← le_div_iff₀ (hG w hw)]
  --> ⊢ (B v) v / (G v) v ≤ (B w) w / (G w) w
  have h1 : ‖w‖⁻¹ ≠ 0 := by simpa using hw
  have := isMinOn_iff.1 hm (‖w‖⁻¹ • w) (by simp [norm_smul, hw])
  --> this : ((fun w => (B w) w) / fun w => (G w) w) v ≤ ((fun w => (B w) w) / fun w => (G w) w) (‖w‖⁻¹ • w)
  simpa only [Pi.div_apply, map_smul, LinearMap.smul_apply, smul_eq_mul,
    mul_div_mul_left _ _ h1] using this

lemma Form.bilin {V W : Submodule ℝ (Conf n → ℝ)} {B} (F : Form V B) (hW : W ≤ V) :
    ∃ B' : LinearMap.BilinForm ℝ W, ∀ v w, B' v w = B v w := by
  have h1 : ∀ u v w : W, B u ↑(v + w) = B u v + B u w := fun u v w => by
    --> u v w : ↥W  ⊢ B ↑u ↑(v + w) = B ↑u ↑v + B ↑u ↑w
    simpa using F.lin u (hW u.2) v (hW v.2) w (hW w.2) 1
  have h2 : ∀ (c : ℝ) (u v : W), B u ↑(c • v) = c * B u v := fun c u v => by
    --> c : ℝ;  u v : ↥W  ⊢ B ↑u ↑(c • v) = c * B ↑u ↑v
    have := F.lin u (hW u.2) v (hW v.2) v (hW v.2) (c - 1)
    --> this : B (↑u) (↑v + (c - 1) • ↑v) = B ↑u ↑v + (c - 1) * B ↑u ↑v
    simp [sub_smul] at this ⊢; /-> this : B (↑u) (c • ↑v) = B ↑u ↑v + (c - 1) * B ↑u ↑v  ⊢ B (↑u) (c • ↑v) = c * B ↑u ↑v -/ linarith
  exact ⟨LinearMap.mk₂ ℝ (fun v w : W => B v w) (fun u v w => by simp only [F.symm _ w, h1])
    (fun c u v => by simp only [F.symm _ v, h2, smul_eq_mul]) h1 h2, fun _ _ => rfl⟩

def Antis (A : Finset (Fin n)) : Submodule ℝ (Conf n → ℝ) where
  carrier := {f | AntiOn A f}
  add_mem' hf hg i hi j hj h x := by simp [hf i hi j hj h x, hg i hi j hj h x, add_comm]
  zero_mem' := by simp [AntiOn]
  smul_mem' c f hf i hi j hj h x := by simp [hf i hi j hj h x]

lemma Q_shift (h : Test ψ) (l : ℝ) : Q Z (E + l) ψ = Q Z E ψ - l * ∫ x, ψ x ^ 2 := by
  rw [Q_eq h, Q_eq h]; /-> ⊢ (∫ (x : Fin n → Space), kinetic ψ x + pot Z x * ψ x ^ 2) - (E + l) * ∫ (x : Conf n), ψ x ^ 2 = ((∫ (x : Fin n → Space), kinetic ψ x + pot Z x * ψ x ^ 2) - E * ∫ (x : Conf n), ψ x ^ 2) - l * ∫ (x : Conf n), ψ x ^ 2 -/ ring

lemma exists_ritz (W : Submodule ℝ (Conf n → ℝ)) [FiniteDimensional ℝ W] [Nontrivial W]
    (hW : W ≤ Tests n) (Z E : ℝ) : ∃ v ∈ W, ∃ l : ℝ, v ≠ 0 ∧
      (∀ w ∈ W, 0 ≤ Q Z (E + l) w) ∧ ∀ w ∈ W, BQ Z (E + l) v w = 0 := by
  obtain ⟨B, hB⟩ := (formQ Z E).bilin hW
  --> B : LinearMap.BilinForm ℝ ↥W;  hB : ∀ (v w : ↥W), (B v) w = BQ Z E ↑v ↑w
  obtain ⟨G, hG⟩ := formL2.bilin (W := W) fun f hf => Test.memLp (hW hf)
  --> G : LinearMap.BilinForm ℝ ↥W;  hG : ∀ (v w : ↥W), (G v) w = ∫ (x : Conf n), ↑v x * ↑w x
  obtain ⟨⟨v, hv⟩, l, v0, h1, h2⟩ := rayleigh B G fun w hw => by
    --> w : ↥W;  hw : w ≠ 0  ⊢ 0 < (G w) w
    simpa only [hG, pow_two] using Test.norm_pos (hW w.2) (by simpa using hw)
  --> v : Conf n → ℝ;  hv : v ∈ W;  l : ℝ;  v0 : ⟨v, hv⟩ ≠ 0
  --> h1 : (B ⟨v, hv⟩) ⟨v, hv⟩ = l * (G ⟨v, hv⟩) ⟨v, hv⟩;  h2 : ∀ (w : ↥W), l * (G w) w ≤ (B w) w
  simp only [hB, hG, BQ_self, ← pow_two] at h1 h2
  --> h1 : Q Z E v = l * ∫ (x : Conf n), v x ^ 2;  h2 : ∀ (w : ↥W), l * ∫ (x : Conf n), ↑w x ^ 2 ≤ Q Z E ↑w
  have h3 : ∀ w ∈ W, 0 ≤ Q Z (E + l) w := fun w hw => by
    --> w : Conf n → ℝ;  hw : w ∈ W  ⊢ 0 ≤ Q Z (E + l) w
    rw [Q_shift (hW hw)]; /-> ⊢ 0 ≤ Q Z E w - l * ∫ (x : Conf n), w x ^ 2 -/ exact sub_nonneg.2 (h2 ⟨w, hw⟩)
  refine ⟨v, hv, l, by simpa using v0, h3, fun w hw => ?_⟩
  --> w : Conf n → ℝ;  hw : w ∈ W
  have F := formQ (n := n) Z (E + l)
  --> F : Form (Tests n) (BQ Z (E + l))
  have := discrim_le_zero (a := Q Z (E + l) w) (b := 2 * BQ Z (E + l) v w) (c := 0) fun t => by
    --> t : ℝ  ⊢ 0 ≤ Q Z (E + l) w * (t * t) + 2 * BQ Z (E + l) v w * t + 0
    have hm := W.add_mem hv (W.smul_mem t hw)
    --> hm : v + t • w ∈ W
    have := h3 _ hm
    --> this : 0 ≤ Q Z (E + l) (v + t • w)
    rw [← BQ_self, F.lin _ (hW hm) _ (hW hv) _ (hW hw), F.symm _ v, F.symm _ w,
      F.lin _ (hW hv) _ (hW hv) _ (hW hw), F.lin _ (hW hw) _ (hW hv) _ (hW hw), F.symm w v,
      BQ_self, BQ_self, Q_shift (hW hv), h1] at this
    --> this : 0 ≤ ((l * ∫ (x : Conf n), v x ^ 2) - l * ∫ (x : Conf n), v x ^ 2) + t * BQ Z (E + l) v w + t * (BQ Z (E + l) v w + t * Q Z (E + l) w)
    linarith
  --> this : discrim (Q Z (E + l) w) (2 * BQ Z (E + l) v w) 0 ≤ 0
  simpa [discrim] using this

/-- Lowering the spin projection doesn't raise the energy. -/
lemma low_step (hS : #Sᶜ < #S) (H : ∀ a ∈ S, Low Z E (S.erase a)) : Low Z E S := by
  intro ψ hψ a1 a2
  --> ψ : Conf n → ℝ;  hψ : Test ψ;  a1 : AntiOn S ψ;  a2 : AntiOn Sᶜ ψ  ⊢ 0 ≤ Q Z E ψ
  by_cases h0 : ψ = 0
  --> h0 : ψ = 0
  · simp [h0, Q, dens, kinetic]
  --> h0 : ¬ψ = 0
  let O := Submodule.span ℝ (Set.range fun σ => act σ ψ)
  have hO : ∀ σ, ∀ f ∈ O, act σ f ∈ O := fun σ => show O ≤ O.comap (act σ) from
    Submodule.span_le.2 (by rintro _ ⟨τ, rfl⟩; /-> σ τ : Perm (Fin n)  ⊢ (fun σ => (act σ) ψ) τ ∈ ↑(Submodule.comap (act σ) O) -/ exact Submodule.subset_span ⟨σ * τ, rfl⟩)
  have hT : O ≤ Tests n := Submodule.span_le.2 (by rintro _ ⟨τ, rfl⟩; /-> τ : Perm (Fin n)  ⊢ (fun σ => (act σ) ψ) τ ∈ ↑(Tests n) -/ exact hψ.act τ)
  have : FiniteDimensional ℝ O := FiniteDimensional.span_of_finite ℝ (Set.finite_range _)
  have hm : ψ ∈ O ⊓ (Antis S ⊓ Antis Sᶜ) := ⟨Submodule.subset_span ⟨1, rfl⟩, a1, a2⟩
  have : Nontrivial ↥(O ⊓ (Antis S ⊓ Antis Sᶜ)) := ⟨⟨ψ, hm⟩, 0, by simpa using h0⟩
  have : FiniteDimensional ℝ ↥(O ⊓ (Antis S ⊓ Antis Sᶜ)) :=
    Submodule.finiteDimensional_inf_left _ _
  obtain ⟨v, ⟨vO, v1, v2⟩, l, v0, h1, h2⟩ :=
    exists_ritz (O ⊓ (Antis S ⊓ Antis Sᶜ)) (inf_le_left.trans hT) Z E
  --> v : Conf n → ℝ;  vO : v ∈ ↑O;  v1 : v ∈ ↑(Antis S);  v2 : v ∈ ↑(Antis Sᶜ);  l : ℝ;  v0 : v ≠ 0
  --> h1 : ∀ w ∈ O ⊓ (Antis S ⊓ Antis Sᶜ), 0 ≤ Q Z (E + l) w
  --> h2 : ∀ w ∈ O ⊓ (Antis S ⊓ Antis Sᶜ), BQ Z (E + l) v w = 0
  have vT : Test v := hT vO
  obtain ⟨a, ha, hD⟩ : ∃ a ∈ S, asym a Sᶜ v ≠ 0 := by
    by_contra! hc
    --> hc : ∀ a ∈ S, asym a Sᶜ v = 0  ⊢ False
    have e1 : ∀ a ∈ S, ∑ b ∈ Sᶜ, ∫ x, v x * act (swap a b) v x = ∫ x, v x * v x := by
      intro a ha
      --> a : Fin n;  ha : a ∈ S
      have := formL2.asym_self vT.memLp (a := a) (by simpa using ha) v2
      --> this : ∫ (x : Conf n), asym a Sᶜ v x * asym a Sᶜ v x = (↑(#Sᶜ) + 1) * ((∫ (x : Conf n), v x * v x) - ∑ b ∈ Sᶜ, ∫ (x : Conf n), v x * (act (swap a b)) v x)
      simp only [hc a ha, Pi.zero_apply, mul_zero, integral_zero] at this
      --> this : 0 = (↑(#Sᶜ) + 1) * ((∫ (x : Conf n), v x * v x) - ∑ b ∈ Sᶜ, ∫ (x : Conf n), v x * (act (swap a b)) v x)
      exact (sub_eq_zero.1 ((mul_eq_zero.1 this.symm).resolve_left (by positivity))).symm
    have e2 : ∀ b ∈ Sᶜ, ∑ a ∈ S, ∫ x, v x * act (swap a b) v x ≤ ∫ x, v x * v x := fun b hb => by
      --> b : Fin n;  hb : b ∈ Sᶜ
      --> ⊢ ∑ a ∈ S, ∫ (x : Conf n), v x * (act (swap a b)) v x ≤ ∫ (x : Conf n), v x * v x
      simpa only [swap_comm b] using exchange_le vT.memLp (mem_compl.1 hb) v1
    have e3 := sum_le_sum e2
    --> e3 : ∑ i ∈ Sᶜ, ∑ a ∈ S, ∫ (x : Conf n), v x * (act (swap a i)) v x ≤ ∑ i ∈ Sᶜ, ∫ (x : Conf n), v x * v x
    rw [sum_comm, sum_congr rfl e1] at e3
    --> e3 : ∑ x ∈ S, ∫ (x : Conf n), v x * v x ≤ ∑ i ∈ Sᶜ, ∫ (x : Conf n), v x * v x
    simp only [sum_const, nsmul_eq_mul, ← pow_two] at e3
    --> e3 : ↑(#S) * ∫ (x : Conf n), v x ^ 2 ≤ ↑(#Sᶜ) * ∫ (x : Conf n), v x ^ 2
    exact hS.not_ge (by exact_mod_cast le_of_mul_le_mul_right e3 (vT.norm_pos v0))
  have ha' : a ∉ Sᶜ := by simpa using ha
  have dO : asym a Sᶜ v ∈ O := asym_mem hO vO
  have d1 : AntiOn (S.erase a) (asym a Sᶜ v) :=
    (AntiOn.mono v1 (erase_subset _ _)).asym_other (by simp) (by simp)
  have d2 := AntiOn.asym_insert v2 ha'
  --> d2 : AntiOn (insert a Sᶜ) (asym a Sᶜ v)
  have F := formQ (n := n) Z (E + l)
  --> F : Form (Tests n) (BQ Z (E + l))
  have e1 := h2 (asym a (S.erase a) (asym a Sᶜ v)) ⟨asym_mem hO dO,
    (d1.asym_insert (by simp)).mono (insert_erase ha).ge,
    (d2.mono (subset_insert _ _)).asym_other ha' (by simp +contextual)⟩
  --> e1 : BQ Z (E + l) v (asym a (S.erase a) (asym a Sᶜ v)) = 0
  rw [F.asym_anti vT (hT dO) (by simp) (AntiOn.mono v1 (insert_erase ha).le)] at e1
  --> e1 : (↑(#(S.erase a)) + 1) * BQ Z (E + l) v (asym a Sᶜ v) = 0
  have e2 := F.asym_anti (hT dO) vT ha' d2
  --> e2 : BQ Z (E + l) (asym a Sᶜ v) (asym a Sᶜ v) = (↑(#Sᶜ) + 1) * BQ Z (E + l) (asym a Sᶜ v) v
  rw [F.symm _ v, (mul_eq_zero.1 e1).resolve_left (by positivity), BQ_self, Q_shift (hT dO)] at e2
  --> e2 : Q Z E (asym a Sᶜ v) - l * ∫ (x : Conf n), asym a Sᶜ v x ^ 2 = (↑(#Sᶜ) + 1) * 0
  have e3 := H a ha _ (hT dO) d1 (by rwa [compl_erase])
  --> e3 : 0 ≤ Q Z E (asym a Sᶜ v)
  have l0 : 0 ≤ l := nonneg_of_mul_nonneg_left (by linarith) (Test.norm_pos (hT dO) hD)
  have e4 := h1 ψ hm
  --> e4 : 0 ≤ Q Z (E + l) ψ
  rw [Q_shift hψ] at e4
  --> e4 : 0 ≤ Q Z E ψ - l * ∫ (x : Conf n), ψ x ^ 2
  linarith [mul_nonneg l0 (hψ.norm_pos h0).le]

lemma Low.compl (h : Low Z E S) : Low Z E Sᶜ := fun ψ hψ h1 h2 => h ψ hψ (by simpa using h2) h1

lemma Low.of_card (h : Low Z E S) (hc : #A = #S) : Low Z E A := by
  obtain ⟨σ, rfl⟩ := Perm.exists_map_finset_eq A S hc
  --> σ : Perm (Fin n);  h : Low Z E (map (Equiv.toEmbedding σ) A)
  --> hc : #A = #(map (Equiv.toEmbedding σ) A)
  intro ψ hψ h1 h2
  --> ψ : Conf n → ℝ;  hψ : Test ψ;  h1 : AntiOn A ψ;  h2 : AntiOn Aᶜ ψ  ⊢ 0 ≤ Q Z E ψ
  rw [← BQ_self, ← (formQ Z E).inv σ ψ hψ ψ hψ, BQ_self]
  --> ⊢ 0 ≤ Q Z E ((act σ) ψ)
  rw [antiOn_iff] at h1 h2
  --> h1 : ∀ i ∈ A, ∀ j ∈ A, i ≠ j → (act (swap i j)) ψ = -ψ
  --> h2 : ∀ i ∈ Aᶜ, ∀ j ∈ Aᶜ, i ≠ j → (act (swap i j)) ψ = -ψ
  refine h _ (hψ.act σ) ?_ ?_ <;> refine antiOn_iff.2 fun i hi j hj hij => ?_ <;>
    rw [act_act, swap_mul_eq_mul_swap, ← act_act]
  --> i : Fin n;  hi : i ∈ map (Equiv.toEmbedding σ) A;  j : Fin n;  hj : j ∈ map (Equiv.toEmbedding σ) A
  --> hij : i ≠ j  ⊢ (act σ) ((act (swap (σ⁻¹ i) (σ⁻¹ j))) ψ) = -(act σ) ψ
  · rw [h1 _ (by simpa using hi) _ (by simpa using hj) (by simpa using hij), map_neg]
  --> i : Fin n;  hi : i ∈ (map (Equiv.toEmbedding σ) A)ᶜ;  j : Fin n
  --> hj : j ∈ (map (Equiv.toEmbedding σ) A)ᶜ;  hij : i ≠ j
  --> ⊢ (act σ) ((act (swap (σ⁻¹ i) (σ⁻¹ j))) ψ) = -(act σ) ψ
  · rw [h2 _ (by simpa using hi) _ (by simpa using hj) (by simpa using hij), map_neg]

/-- `H ≥ E` for `n` electrons, whatever their spins. -/
def AllLow (n : ℕ) (Z E : ℝ) : Prop := ∀ S : Finset (Fin n), Low Z E S

theorem energyAtLeast_iff : EnergyAtLeast n ((n + 1) / 2) [(Z, !₂[0, 0, 0])] E ↔ AllLow n Z E := by
  rw [energyAtLeast_iff_low]
  --> ⊢ Low Z E {i | ↑i < (n + 1) / 2} ↔ AllLow n Z E
  refine ⟨fun h => ?_, fun h => h _⟩
  --> h : Low Z E {i | ↑i < (n + 1) / 2}  ⊢ AllLow n Z E
  have key : ∀ k, n / 2 ≤ k → ∀ S : Finset (Fin n), #S = k → Low Z E S := by
    intro k hk
    --> k : ℕ;  hk : n / 2 ≤ k
    induction k, hk using Nat.le_induction with
    | base =>
      --> ⊢ ∀ (S : Finset (Fin n)), #S = n / 2 → Low Z E S
      refine fun S hS => h.compl.of_card ?_
      --> S : Finset (Fin n);  hS : #S = n / 2  ⊢ #S = #{i | ↑i < (n + 1) / 2}ᶜ
      rw [card_compl, Fin.card_filter_val_lt, Fintype.card_fin]; /-> ⊢ #S = n - min n ((n + 1) / 2) -/ omega
    | succ k hk ih =>
      --> ih : ∀ (S : Finset (Fin n)), #S = k → Low Z E S  ⊢ ∀ (S : Finset (Fin n)), #S = k + 1 → Low Z E S
      refine fun S hS => low_step ?_ fun a ha => ih _ (by simp [ha, hS])
      --> S : Finset (Fin n);  hS : #S = k + 1  ⊢ #Sᶜ < #S
      rw [card_compl, Fintype.card_fin]; /-> ⊢ n - #S < #S -/ omega
  intro S
  --> S : Finset (Fin n)  ⊢ Low Z E S
  by_cases hS : n / 2 ≤ #S
  --> hS : n / 2 ≤ #S
  · exact key _ hS S rfl
  --> hS : ¬n / 2 ≤ #S
  · simpa using (key _ (by rw [card_compl, Fintype.card_fin]; omega) Sᶜ rfl).compl

end Ion
end

-- needs: Spin
/-! ## Removing one electron, and IMS localisation -/
noncomputable section
namespace Ion
open Finset Equiv

variable {n : ℕ} {Z E : ℝ}

def ins (a : Fin (n + 1)) (y : Space) (x : Conf n) : Conf (n + 1) := Fin.insertNth a y x

@[simp] lemma ins_same (a : Fin (n + 1)) (y : Space) (x : Conf n) : ins a y x a = y := by simp [ins]
@[simp] lemma ins_above (a : Fin (n + 1)) (y : Space) (x : Conf n) (i : Fin n) :
    ins a y x (a.succAbove i) = x i := by simp [ins]
@[simp] lemma ins_succ (y : Space) (x : Conf n) (i : Fin n) : ins 0 y x i.succ = x i :=
  ins_above 0 y x i

lemma ins_preserving (a : Fin (n + 1)) :
    MeasurePreserving (fun p : Space × Conf n => ins a p.1 p.2) (volume.prod volume) :=
  (volume_preserving_piFinSuccAbove (fun _ => Space) a).symm

lemma integral_ins (a : Fin (n + 1)) (F : Conf (n + 1) → ℝ) :
    ∫ x, F x = ∫ p : Space × Conf n, F (ins a p.1 p.2) ∂volume.prod volume :=
  ((volume_preserving_piFinSuccAbove (fun _ => Space) a).symm.integral_comp' F).symm

lemma integrable_ins (a : Fin (n + 1)) {F : Conf (n + 1) → ℝ} :
    Integrable F ↔ Integrable (fun p : Space × Conf n => F (ins a p.1 p.2)) (volume.prod volume) :=
  ((volume_preserving_piFinSuccAbove (fun _ => Space) a).symm.integrable_comp_emb
    (MeasurableEquiv.measurableEmbedding _)).symm

section
variable {ψ : Conf (n + 1) → ℝ}

lemma Test.slice (h : Test ψ) (a : Fin (n + 1)) (y : Space) : Test fun x => ψ (ins a y x) := by
  refine ⟨h.sm.comp (contDiff_pi.2 fun i => ?_), ?_⟩
  --> i : Fin (n + 1)  ⊢ ContDiff ℝ ↑⊤ fun x => ins a y x i
  · induction i using a.succAboveCases <;> simp only [ins_same, ins_above] <;> fun_prop
  --> ⊢ HasCompactSupport fun x => ψ (ins a y x)
  · refine HasCompactSupport.intro (IsCompact.image h.supp
      (f := fun (x : Conf (n + 1)) i => x (a.succAbove i)) (by fun_prop)) fun x hx => ?_
    --> x : Conf n;  hx : x ∉ (fun x i => x (a.succAbove i)) '' tsupport ψ  ⊢ ψ (ins a y x) = 0
    by_contra h0
    --> h0 : ¬ψ (ins a y x) = 0  ⊢ False
    exact hx ⟨_, subset_tsupport _ h0, by simp⟩

lemma dens_ins (h : Test ψ) (a : Fin (n + 1)) (y : Space) (x : Conf n) :
    dens Z E ψ (ins a y x) - (kin1 a ψ (ins a y x) + pot1 Z a (ins a y x) * ψ (ins a y x) ^ 2) =
      dens Z E (fun x => ψ (ins a y x)) x := by
  have h1 : ∀ i, kin1 i (fun x => ψ (ins a y x)) x = kin1 (a.succAbove i) ψ (ins a y x) := by
    refine fun i => sum_congr rfl fun k _ => ?_
    --> i : Fin n;  k : Fin 3;  x✝ : k ∈ univ
    --> ⊢ (fderiv ℝ (fun x => ψ (ins a y x)) x) (dir i k) ^ 2 / 2 = (fderiv ℝ ψ (ins a y x)) (dir (a.succAbove i) k) ^ 2 / 2
    congr 2
    --> ⊢ (fderiv ℝ (fun x => ψ (ins a y x)) x) (dir i k) = (fderiv ℝ ψ (ins a y x)) (dir (a.succAbove i) k)
    refine (h.slice a y).sm.fderiv_eq ?_
    --> ⊢ HasDerivAt (fun t => ψ (ins a y (x + t • dir i k))) ((fderiv ℝ ψ (ins a y x)) (dir (a.succAbove i) k)) 0
    have : ∀ t : ℝ, ins a y (x + t • dir i k) = ins a y x + t • dir (a.succAbove i) k := by
      intro t; funext j
      --> t : ℝ;  j : Fin (n + 1)  ⊢ ins a y (x + t • dir i k) j = (ins a y x + t • dir (a.succAbove i) k) j
      induction j using a.succAboveCases <;> simp [dir, Pi.single_apply]
    simpa only [this] using h.sm.line _ _
  have h2 : pot Z (ins a y x) = pot Z x + pot1 Z a (ins a y x) := by
    simp [pot, pot1, Fin.sum_univ_succAbove _ a, sum_add_distrib, norm_sub_rev y]; /-> ⊢ (∑ x_1, ‖x x_1 - y‖⁻¹ + (∑ x_1, ‖x x_1 - y‖⁻¹ + ∑ x_1, ∑ x_2, ‖x x_1 - x x_2‖⁻¹)) / 2 - (Z / ‖y‖ + ∑ x_1, Z / ‖x x_1‖) = (∑ x_1, ∑ x_2, ‖x x_1 - x x_2‖⁻¹) / 2 - ∑ x_1, Z / ‖x x_1‖ + (∑ x_1, ‖x x_1 - y‖⁻¹ - Z / ‖y‖) -/ ring
  simp only [dens, kinetic_eq, h1, h2, Fin.sum_univ_succAbove _ a]; /-> ⊢ kin1 a ψ (ins a y x) + ∑ i, kin1 (a.succAbove i) ψ (ins a y x) + (pot Z x + pot1 Z a (ins a y x)) * ψ (ins a y x) ^ 2 - E * ψ (ins a y x) ^ 2 - … = ∑ i, kin1 (a.succAbove i) ψ (ins a y x) + pot Z x * ψ (ins a y x) ^ 2 - E * ψ (ins a y x) ^ 2 -/ ring

lemma Q_slice (h : Test ψ) (a : Fin (n + 1)) :
    Q Z E ψ = (∫ y, Q Z E fun x => ψ (ins a y x)) +
      ((∫ x, kin1 a ψ x) + ∫ x, pot1 Z a x * ψ x ^ 2) := by
  have h1 := (h.kin1 a).int.fun_add (h.int_pot1 Z a)
  --> h1 : Integrable (fun i => kin1 a ψ i + pot1 Z a i * ψ i ^ 2) volume
  rw [← sub_eq_iff_eq_add, ← integral_add (h.kin1 a).int (h.int_pot1 Z a), Q,
    ← integral_sub (h.int_dens Z E) h1, integral_ins a, integral_prod]
  --> ⊢ ∫ (x : Space) (y : Conf n), dens Z E ψ (ins a (x, y).1 (x, y).2) - (kin1 a ψ (ins a (x, y).1 (x, y).2) + pot1 Z a (ins a (x, y).1 (x, y).2) * ψ (ins a (x, y).1 (x, y).2) ^ 2) = ∫ (y : Space), Q Z E fun x => ψ (ins a y x)
  · simp only [dens_ins h, Q]
  --> ⊢ Integrable (fun p => dens Z E ψ (ins a p.1 p.2) - (kin1 a ψ (ins a p.1 p.2) + pot1 Z a (ins a p.1 p.2) * ψ (ins a p.1 p.2) ^ 2)) (volume.prod volume)
  · exact (integrable_ins a).1 ((h.int_dens Z E).sub h1)

lemma AntiOn.slice {S : Finset (Fin (n + 1))} {a : Fin (n + 1)} (h : AntiOn (S.erase a) ψ)
    (y : Space) {A : Finset (Fin n)} (hA : ∀ i ∈ A, a.succAbove i ∈ S) :
    AntiOn A fun x => ψ (ins a y x) := by
  intro i hi j hj hij x
  --> i : Fin n;  hi : i ∈ A;  j : Fin n;  hj : j ∈ A;  hij : i ≠ j;  x : Fin n → Space
  --> ⊢ (fun x => ψ (ins a y x)) (x ∘ ⇑(swap i j)) = -(fun x => ψ (ins a y x)) x
  refine Eq.trans (congrArg ψ ?_) (h (a.succAbove i) (by simp [hA i hi]) (a.succAbove j)
    (by simp [hA j hj]) (by simpa using hij) _)
  --> ⊢ ins a y (x ∘ ⇑(swap i j)) = ins a y x ∘ ⇑(swap (a.succAbove i) (a.succAbove j))
  funext l
  --> l : Fin (n + 1)
  --> ⊢ ins a y (x ∘ ⇑(swap i j)) l = (ins a y x ∘ ⇑(swap (a.succAbove i) (a.succAbove j))) l
  induction l using a.succAboveCases
  --> ⊢ ins a y (x ∘ ⇑(swap i j)) a = (ins a y x ∘ ⇑(swap (a.succAbove i) (a.succAbove j))) a
  · simp [swap_apply_of_ne_of_ne]
  --> ⊢ ins a y (x ∘ ⇑(swap i j)) (a.succAbove j✝) = … (a.succAbove j✝)
  · simp [(Fin.succAbove_right_injective (p := a)).swap_apply]

/-- If `H ≥ E` for `n` electrons, then `H - E` is at least the energy of any one of `n + 1`. -/
lemma remove_one (H : AllLow n Z E) (h : Test ψ) {S : Finset (Fin (n + 1))} {a : Fin (n + 1)}
    (h1 : AntiOn (S.erase a) ψ) (h2 : AntiOn (Sᶜ.erase a) ψ) :
    (∫ x, kin1 a ψ x) + ∫ x, pot1 Z a x * ψ x ^ 2 ≤ Q Z E ψ := by
  rw [Q_slice h a]
  --> ⊢ … ≤ (∫ (y : Space), Q Z E fun x => ψ (ins a y x)) + ((∫ (x : Conf (n + 1)), kin1 a ψ x) + ∫ (x : Conf (n + 1)), pot1 Z a x * ψ x ^ 2)
  refine le_add_of_nonneg_left (integral_nonneg fun y => ?_)
  --> y : Space  ⊢ 0 y ≤ Q Z E fun x => ψ (ins a y x)
  exact H (univ.filter fun i => a.succAbove i ∈ S) _ (h.slice a y) (h1.slice y (by simp))
    (h2.slice y (by simp))

lemma remove_hydrogen (H : AllLow n Z E) (hZ : 0 ≤ Z) (h : Test ψ) {S : Finset (Fin (n + 1))}
    (h1 : AntiOn S ψ) (h2 : AntiOn Sᶜ ψ) (a : Fin (n + 1)) :
    (∫ x, kin1 a ψ x) / 2 ≤ Q Z E ψ + Z ^ 2 * ∫ x, ψ x ^ 2 := by
  have e1 := remove_one H h (h1.mono (erase_subset a _)) (h2.mono (erase_subset a _))
  --> e1 : (∫ (x : Conf (n + 1)), kin1 a ψ x) + ∫ (x : Conf (n + 1)), pot1 Z a x * ψ x ^ 2 ≤ Q Z E ψ
  have e2 : ∫ x : Conf (n + 1), Z / ‖x a‖ * ψ x ^ 2 ≤ (∫ x, kin1 a ψ x) / 2 + Z ^ 2 * ∫ x, ψ x ^ 2 :=
    (hydrogen h (.proj a) (dir a) (by simp [dir]) hZ).2
  have e3 : 0 ≤ ∫ x, pot1 Z a x * ψ x ^ 2 + Z / ‖x a‖ * ψ x ^ 2 := integral_nonneg fun x => by
    --> x : Conf (n + 1)  ⊢ 0 x ≤ pot1 Z a x * ψ x ^ 2 + Z / ‖x a‖ * ψ x ^ 2
    simp only [pot1, ← add_mul, sub_add_cancel, Pi.zero_apply]; /-> ⊢ 0 ≤ (∑ j, 1 / ‖x a - x j‖) * ψ x ^ 2 -/ positivity
  rw [integral_add (h.int_pot1 Z a) (h.int_nuc Z a)] at e3
  --> e3 : 0 ≤ (∫ (a_1 : Conf (n + 1)), pot1 Z a a_1 * ψ a_1 ^ 2) + ∫ (a_1 : Conf (n + 1)), Z / ‖a_1 a‖ * ψ a_1 ^ 2
  linarith

end

variable {ψ : Conf n → ℝ}

lemma AntiOn.mul {A : Finset (Fin n)} (h : AntiOn A ψ) {f : Conf n → ℝ}
    (hf : ∀ i ∈ A, ∀ j ∈ A, ∀ x, f (x ∘ swap i j) = f x) : AntiOn A fun x => f x * ψ x :=
  fun i hi j hj hij x => by simp only [h i hi j hj hij, hf i hi j hj, mul_neg]

/-- IMS localisation, pointwise and with weights that need not be normalised. -/
lemma ims {ι : Type} [Fintype ι] {f : ι → Conf n → ℝ} {φ : Conf n → ℝ} (hf : ∀ a, Sm (f a))
    (hS : ∀ x, 0 < ∑ a, f a x ^ 2) (hψ : Sm ψ) (hφ : Sm φ)
    (h : ∀ x, ψ x = √(∑ a, f a x ^ 2) * φ x) (x : Conf n) :
    ∑ a, dens Z E (fun x => f a x * φ x) x ≤ dens Z E ψ x + (∑ a, kinetic (f a) x) * φ x ^ 2 := by
  have h1 : ∀ v, ∑ a, fderiv ℝ (fun x => f a x * φ x) x v ^ 2 / 2 ≤
      fderiv ℝ ψ x v ^ 2 / 2 + (∑ a, fderiv ℝ (f a) x v ^ 2 / 2) * φ x ^ 2 := by
    intro v
    --> v : Conf n
    have s0 := Real.sqrt_pos.2 (hS x)
    --> s0 : 0 < √(∑ a, f a x ^ 2)
    have e1 : fderiv ℝ ψ x v = (∑ a, f a x * fderiv ℝ (f a) x v) / √(∑ a, f a x ^ 2) * φ x +
        √(∑ a, f a x ^ 2) * fderiv ℝ φ x v := by
      refine hψ.fderiv_eq ?_
      --> ⊢ HasDerivAt (fun t => ψ (x + t • v)) (… + …) 0
      simp only [h]
      --> ⊢ HasDerivAt (fun t => √(∑ a, f a (x + t • v) ^ 2) * φ (x + t • v)) … 0
      refine (((HasDerivAt.fun_sum (u := univ) fun a _ => ((hf a).line x v).fun_pow 2).sqrt
        (hS _).ne').mul (hφ.line x v)).congr_deriv ?_
      --> ⊢ (∑ i, ↑2 * f i (x + 0 • v) ^ (2 - 1) * (fderiv ℝ (f i) x) v) / (2 * √(∑ i, f i (x + 0 • v) ^ 2)) * φ (x + 0 • v) + √(∑ i, f i (x + 0 • v) ^ 2) * (fderiv ℝ φ x) v = … + …
      simp [mul_assoc, ← mul_sum, mul_div_mul_left]
    have e2 : ∑ a, fderiv ℝ (fun x => f a x * φ x) x v ^ 2 / 2 =
        (∑ a, fderiv ℝ (f a) x v ^ 2 / 2) * φ x ^ 2 +
        (∑ a, f a x * fderiv ℝ (f a) x v) / √(∑ a, f a x ^ 2) * √(∑ a, f a x ^ 2) *
          (φ x * fderiv ℝ φ x v) + √(∑ a, f a x ^ 2) ^ 2 * (fderiv ℝ φ x v ^ 2 / 2) := by
      rw [div_mul_cancel₀ _ s0.ne', Real.sq_sqrt (hS x).le]
      --> ⊢ … = … + (∑ a, f a x * (fderiv ℝ (f a) x) v) * (φ x * (fderiv ℝ φ x) v) + (∑ a, f a x ^ 2) * ((fderiv ℝ φ x) v ^ 2 / 2)
      simp only [sum_mul, ← sum_add_distrib]
      --> ⊢ … = ∑ x_1, ((fderiv ℝ (f x_1) x) v ^ 2 / 2 * φ x ^ 2 + f x_1 x * (fderiv ℝ (f x_1) x) v * (φ x * (fderiv ℝ φ x) v) + f x_1 x ^ 2 * ((fderiv ℝ φ x) v ^ 2 / 2))
      exact sum_congr rfl fun a _ => by rw [(hf a).fderiv_mul hφ]; /-> a : ι;  x✝ : a ∈ univ  ⊢ ((fderiv ℝ (f a) x) v * φ x + f a x * (fderiv ℝ φ x) v) ^ 2 / 2 = (fderiv ℝ (f a) x) v ^ 2 / 2 * φ x ^ 2 + f a x * (fderiv ℝ (f a) x) v * (φ x * (fderiv ℝ φ x) v) + f a x ^ 2 * ((fderiv ℝ φ x) v ^ 2 / 2) -/ ring
    rw [e1, e2]
    --> ⊢ … + (∑ a, f a x * (fderiv ℝ (f a) x) v) / √(∑ a, f a x ^ 2) * √(∑ a, f a x ^ 2) * (φ x * (fderiv ℝ φ x) v) + √(∑ a, f a x ^ 2) ^ 2 * ((fderiv ℝ φ x) v ^ 2 / 2) ≤ ((∑ a, f a x * (fderiv ℝ (f a) x) v) / √(∑ a, f a x ^ 2) * φ x + √(∑ a, f a x ^ 2) * (fderiv ℝ φ x) v) ^ 2 / 2 + (∑ a, (fderiv ℝ (f a) x) v ^ 2 / 2) * φ x ^ 2
    linarith [sq_nonneg ((∑ a, f a x * fderiv ℝ (f a) x v) / √(∑ a, f a x ^ 2) * φ x)]
  have h2 : ∑ a, (f a x * φ x) ^ 2 = ψ x ^ 2 := by
    simp only [h, mul_pow, Real.sq_sqrt (hS x).le, sum_mul]
  have h3 : ∑ a, kinetic (fun x => f a x * φ x) x ≤
      kinetic ψ x + (∑ a, kinetic (f a) x) * φ x ^ 2 := by
    have e : ∀ g : ι → Conf n → ℝ, ∑ a, kinetic (g a) x =
        ∑ i, ∑ k, ∑ a, fderiv ℝ (g a) x (dir i k) ^ 2 / 2 := fun g =>
      sum_comm.trans (sum_congr rfl fun _ _ => sum_comm)
    rw [e, e]
    --> ⊢ ∑ i, ∑ k, ∑ a, (fderiv ℝ (fun x => f a x * φ x) x) (dir i k) ^ 2 / 2 ≤ kinetic ψ x + (∑ i, ∑ k, ∑ a, (fderiv ℝ (f a) x) (dir i k) ^ 2 / 2) * φ x ^ 2
    refine (sum_le_sum fun i _ => sum_le_sum fun k _ => h1 (dir i k)).trans_eq ?_
    --> ⊢ ∑ i, ∑ i_1, ((fderiv ℝ ψ x) (dir i i_1) ^ 2 / 2 + (∑ a, (fderiv ℝ (f a) x) (dir i i_1) ^ 2 / 2) * φ x ^ 2) = …
    simp only [sum_add_distrib, ← sum_mul, kinetic_eq, kin1]
  simp only [dens, sum_sub_distrib, sum_add_distrib, ← mul_sum, h2]
  --> ⊢ ∑ x_1, kinetic (fun x => f x_1 x * φ x) x + pot Z x * ψ x ^ 2 - E * ψ x ^ 2 ≤ kinetic ψ x + pot Z x * ψ x ^ 2 - E * ψ x ^ 2 + (∑ a, kinetic (f a) x) * φ x ^ 2
  linarith

/-- A smooth function with a bounded derivative. -/
def Tame {V : Type} [NormedAddCommGroup V] [NormedSpace ℝ V] (f : V → ℝ) : Prop :=
  Sm f ∧ ∃ C, ∀ x, ‖fderiv ℝ f x‖ ≤ C

lemma Test.tame {V : Type} [NormedAddCommGroup V] [NormedSpace ℝ V] {f : V → ℝ} (h : Test f) :
    Tame f :=
  ⟨h.sm, (h.supp.fderiv ℝ).exists_bound_of_continuous (h.sm.continuous_fderiv (by simp))⟩

/-- A smooth step from `0` below `a` to `1` above `b`. -/
lemma exists_step {a b : ℝ} (hab : a < b) : ∃ (p : ℝ → ℝ) (L : ℝ), Sm p ∧ (∀ t, |deriv p t| ≤ L) ∧
    (∀ t, |p t| ≤ 1) ∧ (∀ t ≤ a, p t = 0) ∧ ∀ t, b ≤ t → p t = 1 := by
  set p : ℝ → ℝ := fun t => Real.smoothTransition ((t - a) / (b - a))
  have hs : Sm p := Real.smoothTransition.contDiff.comp (by fun_prop)
  have h0 : ∀ t ≤ a, p t = 0 := fun t ht => Real.smoothTransition.zero_of_nonpos
    (div_nonpos_of_nonpos_of_nonneg (by linarith) (by linarith))
  have h1 : ∀ t, b ≤ t → p t = 1 := fun t ht => Real.smoothTransition.one_of_one_le
    ((one_le_div (by linarith)).2 (by linarith))
  have hc : HasCompactSupport (deriv p) := by
    refine HasCompactSupport.intro (isCompact_Icc (a := a) (b := b)) fun t ht => ?_
    --> t : ℝ;  ht : t ∉ Set.Icc a b  ⊢ deriv p t = 0
    rcases not_and_or.1 ht with ht | ht
    --> ht : ¬a ≤ t
    · exact (Filter.EventuallyEq.deriv_eq ((eventually_le_nhds (not_le.1 ht)).mono h0)).trans
        (deriv_const _ _)
    --> ht : ¬t ≤ b
    · exact (Filter.EventuallyEq.deriv_eq ((eventually_ge_nhds (not_le.1 ht)).mono h1)).trans
        (deriv_const _ _)
  obtain ⟨L, hL⟩ := hc.exists_bound_of_continuous (hs.continuous_deriv (by simp))
  --> L : ℝ;  hL : ∀ (x : ℝ), ‖deriv p x‖ ≤ L
  exact ⟨p, L, hs, hL, fun t => (abs_of_nonneg (Real.smoothTransition.nonneg _)).trans_le
    (Real.smoothTransition.le_one _), h0, h1⟩

lemma exists_bump (c : Space) {r R : ℝ} (hr : 0 < r) (hR : r < R) : ∃ χ : Space → ℝ, Test χ ∧
    (∀ y, 0 ≤ χ y) ∧ (∀ y, χ y ≤ 1) ∧ (∀ y, ‖y - c‖ ≤ r → χ y = 1) ∧ ∀ y, R ≤ ‖y - c‖ → χ y = 0 := by
  let χ : ContDiffBump c := ⟨r, R, hr, hR⟩
  exact ⟨χ, ⟨χ.contDiff, χ.hasCompactSupport⟩, fun _ => χ.nonneg, fun _ => χ.le_one,
    fun y hy => χ.one_of_mem_closedBall (mem_closedBall_iff_norm.2 hy),
    fun y hy => χ.zero_of_le_dist (by rwa [dist_eq_norm])⟩

/-- A smooth count of the electrons in a region of size `1 / l`. -/
def cnt (χ : Space → ℝ) (l : ℝ) (x : Conf n) : ℝ := ∑ i, χ (l • x i)

lemma cnt_perm (χ : Space → ℝ) (l : ℝ) (x : Conf n) (σ : Perm (Fin n)) :
    cnt χ l (x ∘ σ) = cnt χ l x := Fintype.sum_equiv σ _ _ fun _ => rfl

lemma sm_cnt {χ : Space → ℝ} (hχ : Sm χ) (l : ℝ) : Sm (cnt (n := n) χ l) :=
  ContDiff.sum fun i _ => hχ.comp (by fun_prop)

lemma kinetic_le {f : Conf n → ℝ} {x : Conf n} {c : Fin n → ℝ}
    (h : ∀ i k, |fderiv ℝ f x (dir i k)| ≤ c i) : kinetic f x ≤ 3 / 2 * ∑ i, c i ^ 2 := by
  rw [mul_sum, kinetic_eq]
  --> ⊢ ∑ i, kin1 i f x ≤ ∑ i, 3 / 2 * c i ^ 2
  refine sum_le_sum fun i _ => ?_
  --> i : Fin n;  x✝ : i ∈ univ  ⊢ kin1 i f x ≤ 3 / 2 * c i ^ 2
  have := fun k => sq_le_sq' (abs_le.1 (h i k)).1 (abs_le.1 (h i k)).2
  --> this : ∀ (k : Fin 3), (fderiv ℝ f x) (dir i k) ^ 2 ≤ c i ^ 2
  rw [kin1, Fin.sum_univ_three]
  --> ⊢ (fderiv ℝ f x) (dir i 0) ^ 2 / 2 + (fderiv ℝ f x) (dir i 1) ^ 2 / 2 + (fderiv ℝ f x) (dir i 2) ^ 2 / 2 ≤ 3 / 2 * c i ^ 2
  linarith [this 0, this 1, this 2]

lemma kinetic_cnt {χ : Space → ℝ} (hχ : Test χ) (L : ℝ) : ∃ C, 0 ≤ C ∧ ∀ (p : ℝ → ℝ), Sm p →
    (∀ t, |deriv p t| ≤ L) → ∀ (n : ℕ) (l : ℝ) (x : Conf n),
    kinetic (fun x => p (cnt χ l x)) x ≤ C * n * l ^ 2 := by
  obtain ⟨C, hC⟩ := hχ.tame.2
  --> C : ℝ;  hC : ∀ (x : Space), ‖fderiv ℝ χ x‖ ≤ C
  refine ⟨3 / 2 * (L * C) ^ 2, by positivity, fun p hp hL n l x => ?_⟩
  --> p : ℝ → ℝ;  hp : Sm p;  hL : ∀ (t : ℝ), |deriv p t| ≤ L;  n : ℕ;  l : ℝ;  x : Conf n
  --> ⊢ kinetic (fun x => p (cnt χ l x)) x ≤ 3 / 2 * (L * C) ^ 2 * ↑n * l ^ 2
  refine (kinetic_le (c := fun _ => L * (C * |l|)) fun i k => ?_).trans_eq
    (by simp [mul_pow]; /-> ⊢ 3 / 2 * (↑n * (L ^ 2 * (C ^ 2 * l ^ 2))) = 3 / 2 * (L ^ 2 * C ^ 2) * ↑n * l ^ 2 -/ ring)
  --> i : Fin n;  k : Fin 3  ⊢ |(fderiv ℝ (fun x => p (cnt χ l x)) x) (dir i k)| ≤ L * (C * |l|)
  have h1 : HasDerivAt (fun t : ℝ => cnt χ l (x + t • dir i k))
      (fderiv ℝ χ (l • x i) (l • ee k)) 0 := by
    simp only [cnt, Pi.add_apply, Pi.smul_apply, smul_add, smul_comm l (_ : ℝ)]
    --> ⊢ HasDerivAt (fun t => ∑ x_1, χ (l • x x_1 + t • l • dir i k x_1)) ((fderiv ℝ χ (l • x i)) (l • ee k)) 0
    refine (HasDerivAt.fun_sum fun j _ => hχ.sm.line (l • x j) (l • dir i k j)).congr_deriv ?_
    --> ⊢ ∑ i_1, (fderiv ℝ χ (l • x i_1)) (l • dir i k i_1) = (fderiv ℝ χ (l • x i)) (l • ee k)
    rw [sum_eq_single i] <;> simp +contextual [dir]
  rw [Sm.fderiv_eq (f := fun x => p (cnt χ l x)) (hp.comp (sm_cnt hχ.sm l))
    ((hp.diff _).hasDerivAt.comp 0 h1), abs_mul]
  --> ⊢ |deriv p (cnt χ l (x + 0 • dir i k))| * |(fderiv ℝ χ (l • x i)) (l • ee k)| ≤ L * (C * |l|)
  refine mul_le_mul (hL _) ?_ (abs_nonneg _) ((abs_nonneg _).trans (hL 0))
  --> ⊢ |(fderiv ℝ χ (l • x i)) (l • ee k)| ≤ C * |l|
  exact ((fderiv ℝ χ (l • x i)).le_of_opNorm_le (hC _) _).trans_eq (by simp [norm_smul])

end Ion
end

-- needs: Local
/-! ## Many fermions in a small ball cost much kinetic energy -/
noncomputable section
namespace Ion
open Finset Function

variable {n : ℕ} {ψ : Conf n → ℝ}

/-- One more electron, in the orbital `u`. -/
def tens (u : Space → ℝ) (ψ : Conf n → ℝ) (x : Conf (n + 1)) : ℝ := u (x 0) * ψ fun i => x i.succ

@[simp] lemma tens_ins (u : Space → ℝ) (y : Space) (x : Conf n) :
    tens u ψ (ins 0 y x) = u y * ψ x := by simp [tens]

lemma AntiOn.tens {A : Finset (Fin n)} (h : AntiOn A ψ) (u : Space → ℝ) :
    AntiOn (A.map (Fin.succEmb n)) (tens u ψ) := by
  intro i hi j hj hij x
  --> i : Fin (n + 1);  hi : i ∈ map (Fin.succEmb n) A;  j : Fin (n + 1);  hj : j ∈ map (Fin.succEmb n) A
  --> hij : i ≠ j;  x : Fin (n + 1) → Space  ⊢ Ion.tens u ψ (x ∘ ⇑(Equiv.swap i j)) = -Ion.tens u ψ x
  obtain ⟨i, iA, rfl⟩ := mem_map.1 hi
  --> i : Fin n;  iA : i ∈ A;  hi : (Fin.succEmb n) i ∈ map (Fin.succEmb n) A;  hij : (Fin.succEmb n) i ≠ j
  --> ⊢ Ion.tens u ψ (x ∘ ⇑(Equiv.swap ((Fin.succEmb n) i) j)) = -Ion.tens u ψ x
  obtain ⟨j, jA, rfl⟩ := mem_map.1 hj
  --> j : Fin n;  jA : j ∈ A;  hj : (Fin.succEmb n) j ∈ map (Fin.succEmb n) A
  --> hij : (Fin.succEmb n) i ≠ (Fin.succEmb n) j
  --> ⊢ Ion.tens u ψ (x ∘ ⇑(Equiv.swap ((Fin.succEmb n) i) ((Fin.succEmb n) j))) = -Ion.tens u ψ x
  have := h i iA j jA (by simpa using hij) fun i => x i.succ
  --> this : ψ ((fun i => x i.succ) ∘ ⇑(Equiv.swap i j)) = -ψ fun i => x i.succ
  simp only [Ion.tens, comp_apply, Fin.coe_succEmb, (Fin.succ_injective n).swap_apply,
    Equiv.swap_apply_of_ne_of_ne i.succ_ne_zero.symm j.succ_ne_zero.symm]
  --> ⊢ (u (x 0) * ψ fun i_1 => x ((Equiv.swap i j) i_1).succ) = -(u (x 0) * ψ fun i => x i.succ)
  rw [← mul_neg, ← this]; /-> ⊢ (u (x 0) * ψ fun i_1 => x ((Equiv.swap i j) i_1).succ) = u (x 0) * ψ ((fun i => x i.succ) ∘ ⇑(Equiv.swap i j)) -/ rfl

def exch (u : Space → ℝ) (ψ : Conf n → ℝ) (a : Fin n) (p : Space × Conf n) : ℝ :=
  u p.1 * ψ p.2 * (u (p.2 a) * ψ (update p.2 a p.1))

/-- An orbital holds at most two electrons. -/
lemma pauli_orbital {u : Space → ℝ} (um : Measurable u) (ui : Integrable fun y => u y ^ 2)
    (h : Test ψ) {S : Finset (Fin n)} (h1 : AntiOn S ψ) (h2 : AntiOn Sᶜ ψ) :
    (∀ a, Integrable (exch u ψ a)) ∧
      ∑ a, ∫ p, exch u ψ a p ≤ 2 * ((∫ y, u y ^ 2) * ∫ x, ψ x ^ 2) := by
  have := h.cont
  --> this : Continuous ψ
  have hm : MemLp (tens u ψ) 2 := by
    refine (memLp_two_iff_integrable_sq
      (Measurable.aestronglyMeasurable (by unfold tens; fun_prop))).2 ((integrable_ins 0).2 ?_)
    --> ⊢ Integrable (fun p => tens u ψ (ins 0 p.1 p.2) ^ 2) (volume.prod volume)
    simpa only [tens_ins, mul_pow] using ui.mul_prod h.sq.int
  have he : ∀ a (p : Space × Conf n), tens u ψ (ins 0 p.1 p.2) *
      act (Equiv.swap 0 (Fin.succ a)) (tens u ψ) (ins 0 p.1 p.2) = exch u ψ a p := by
    intro a p
    --> a : Fin n;  p : Space × Conf n
    have : ins 0 p.1 p.2 ∘ Equiv.swap 0 a.succ = ins 0 (p.2 a) (update p.2 a p.1) := by
      funext i
      --> i : Fin (n + 1)  ⊢ (ins 0 p.1 p.2 ∘ ⇑(Equiv.swap 0 a.succ)) i = ins 0 (p.2 a) (update p.2 a p.1) i
      induction i using Fin.cases with
      --> ⊢ (ins 0 p.1 p.2 ∘ ⇑(Equiv.swap 0 a.succ)) 0 = ins 0 (p.2 a) (update p.2 a p.1) 0
      | zero => simp
      --> i : Fin n
      --> ⊢ (ins 0 p.1 p.2 ∘ ⇑(Equiv.swap 0 a.succ)) i.succ = ins 0 (p.2 a) (update p.2 a p.1) i.succ
      | succ i => by_cases hi : i = a <;> simp [hi, Equiv.swap_apply_def]
    rw [act_apply, this, tens_ins, tens_ins, exch]
  refine ⟨fun a => ?_, ?_⟩
  --> a : Fin n  ⊢ Integrable (exch u ψ a) volume
  · have := (integrable_ins 0).1
      (MemLp.integrable_mul (q := 2) hm (formL2.mem (Equiv.swap 0 a.succ) _ hm))
    --> this : Integrable (fun p => (tens u ψ * (act (Equiv.swap 0 a.succ)) (tens u ψ)) (ins 0 p.1 p.2)) (volume.prod volume)
    simp only [Pi.mul_apply, he] at this
    --> this : Integrable (fun p => exch u ψ a p) (volume.prod volume)
    exact this
  --> ⊢ ∑ a, ∫ (p : Space × Conf n), exch u ψ a p ≤ 2 * ((∫ (y : Space), u y ^ 2) * ∫ (x : Conf n), ψ x ^ 2)
  have key : ∀ A, AntiOn A ψ → ∑ a ∈ A, ∫ p, exch u ψ a p ≤ (∫ y, u y ^ 2) * ∫ x, ψ x ^ 2 := by
    intro A hA
    --> A : Finset (Fin n);  hA : AntiOn A ψ
    have := exchange_le hm (a := 0) (by simp) (hA.tens u)
    --> this : ∑ b ∈ map (Fin.succEmb n) A, ∫ (x : Conf (n + 1)), tens u ψ x * (act (Equiv.swap 0 b)) (tens u ψ) x ≤ ∫ (x : Conf (n + 1)), tens u ψ x * tens u ψ x
    simp only [sum_map, Fin.coe_succEmb, integral_ins (0 : Fin (n + 1)), he] at this
    --> this : ∑ x ∈ A, ∫ (p : Space × Conf n), exch u ψ x p ∂volume.prod volume ≤ ∫ (p : Space × Conf n), tens u ψ (ins 0 p.1 p.2) * tens u ψ (ins 0 p.1 p.2) ∂volume.prod volume
    simp only [tens_ins, ← pow_two, mul_pow] at this
    --> this : … ≤ ∫ (p : Space × Conf n), u p.1 ^ 2 * ψ p.2 ^ 2 ∂volume.prod volume
    rwa [← integral_prod_mul]
  rw [← sum_add_sum_compl S]
  --> ⊢ (∑ i ∈ S, ∫ (p : Space × Conf n), exch u ψ i p) + ∑ i ∈ Sᶜ, ∫ (p : Space × Conf n), exch u ψ i p ≤ …
  linarith [key _ h1, key _ h2]

lemma translate_le (h : Test ψ) (v : Conf n) :
    ∫⁻ x, ENNReal.ofReal ((ψ (x + v) - ψ x) ^ 2) ≤ ∫⁻ x, ENNReal.ofReal (fderiv ℝ ψ x v ^ 2) := by
  obtain ⟨g, hg, gc⟩ : ∃ g : Conf n → ℝ, (∀ x, fderiv ℝ ψ x v = g x) ∧ Continuous g :=
    ⟨_, fun _ => rfl, (h.deriv v).cont⟩
  have key : ∀ x, (ψ (x + v) - ψ x) ^ 2 ≤ ∫ t in (0 : ℝ)..1, g (x + t • v) ^ 2 := by
    intro x
    --> x : Conf n
    have c1 : Continuous fun t : ℝ => g (x + t • v) := by fun_prop
    have e : ∫ t in (0 : ℝ)..1, g (x + t • v) = ψ (x + v) - ψ x := by
      rw [intervalIntegral.integral_eq_sub_of_hasDerivAt (f := fun t => ψ (x + t • v))
        (fun t _ => ?_) (c1.intervalIntegrable _ _)]
      --> ⊢ ψ (x + 1 • v) - ψ (x + 0 • v) = ψ (x + v) - ψ x
      · simp
      --> t : ℝ;  x✝ : t ∈ Set.uIcc 0 1  ⊢ HasDerivAt (fun t => ψ (x + t • v)) (g (x + t • v)) t
      · exact ((h.diff _).hasFDerivAt.comp_hasDerivAt t
          (((hasDerivAt_id' t).smul_const v).const_add x)).congr_deriv (by simp [hg])
    generalize ψ (x + v) - ψ x = d at e
    --> d : ℝ;  e : ∫ (t : ℝ) in 0..1, g (x + t • v) = d  ⊢ d ^ 2 ≤ ∫ (t : ℝ) in 0..1, g (x + t • v) ^ 2
    have := intervalIntegral.integral_mono (μ := volume) zero_le_one
      (f := fun t => 2 * d * g (x + t • v) - d ^ 2) (g := fun t => g (x + t • v) ^ 2)
      (Continuous.intervalIntegrable (by fun_prop) _ _)
      (Continuous.intervalIntegrable (by fun_prop) _ _)
      fun t => by dsimp only; /-> t : ℝ  ⊢ 2 * d * g (x + t • v) - d ^ 2 ≤ g (x + t • v) ^ 2 -/ linarith [sq_nonneg (g (x + t • v) - d)]
    --> this : ∫ (u : ℝ) in 0..1, 2 * d * g (x + u • v) - d ^ 2 ≤ ∫ (u : ℝ) in 0..1, g (x + u • v) ^ 2
    rw [intervalIntegral.integral_sub (Continuous.intervalIntegrable (by fun_prop) _ _) (by simp),
      intervalIntegral.integral_const_mul, e, intervalIntegral.integral_const, smul_eq_mul] at this
    --> this : 2 * d * d - (1 - 0) * d ^ 2 ≤ ∫ (u : ℝ) in 0..1, g (x + u • v) ^ 2
    linarith
  calc _ ≤ ∫⁻ x, ∫⁻ t in Set.Ioc (0 : ℝ) 1, ENNReal.ofReal (g (x + t • v) ^ 2) := by
        refine lintegral_mono fun x => (ENNReal.ofReal_le_ofReal (key x)).trans_eq ?_
        --> x : Conf n  ⊢ ENNReal.ofReal (∫ (t : ℝ) in 0..1, g (x + t • v) ^ 2) = …
        rw [intervalIntegral.integral_of_le zero_le_one]
        --> ⊢ ENNReal.ofReal (∫ (x_1 : ℝ) in Set.Ioc 0 1, g (x + x_1 • v) ^ 2 ∂volume) = …
        exact ofReal_integral_eq_lintegral_ofReal (Continuous.integrableOn_Ioc (by fun_prop))
          (ae_of_all _ fun _ => sq_nonneg _)
    _ = _ := by
        rw [lintegral_lintegral_swap (Measurable.aemeasurable (by unfold uncurry; /-> ⊢ Measurable fun a => (fun x t => ENNReal.ofReal (g (x + t • v) ^ 2)) a.1 a.2 -/ fun_prop))]
        --> ⊢ ∫⁻ (y : ℝ) in Set.Ioc 0 1, ∫⁻ (x : Conf n), ENNReal.ofReal (g (x + y • v) ^ 2) = …
        simp only [lintegral_add_right_eq_self fun x => ENNReal.ofReal (g x ^ 2), hg]
        --> ⊢ ∫⁻ (y : ℝ) in Set.Ioc 0 1, ∫⁻ (x : Conf n), ENNReal.ofReal (g x ^ 2) ∂volume = ∫⁻ (x : Conf n), ENNReal.ofReal (g x ^ 2)
        simp

lemma fderiv_single_le (ψ : Conf n → ℝ) (a : Fin n) (y : Space) (x : Conf n) :
    fderiv ℝ ψ x (Pi.single a y) ^ 2 ≤ 2 * ‖y‖ ^ 2 * kin1 a ψ x := by
  have : (Pi.single a y : Conf n) = ∑ k, y k • dir a k := by
    ext i k
    --> i : Fin n;  k : Fin 3  ⊢ (Pi.single a y i).ofLp k = ((∑ k, y.ofLp k • dir a k) i).ofLp k
    by_cases hi : i = a
    --> hi : i = a
    · fin_cases k <;> simp [hi, dir, ee, Fin.sum_univ_three]
    --> hi : ¬i = a
    · simp [hi, dir]
  rw [this, map_sum]
  --> ⊢ (∑ x_1, (fderiv ℝ ψ x) (y.ofLp x_1 • dir a x_1)) ^ 2 ≤ 2 * ‖y‖ ^ 2 * kin1 a ψ x
  simp only [map_smul, smul_eq_mul]
  --> ⊢ (∑ x_1, y.ofLp x_1 * (fderiv ℝ ψ x) (dir a x_1)) ^ 2 ≤ 2 * ‖y‖ ^ 2 * kin1 a ψ x
  refine (sum_mul_sq_le_sq_mul_sq _ _ _).trans_eq ?_
  --> ⊢ (∑ i, y.ofLp i ^ 2) * ∑ i, (fderiv ℝ ψ x) (dir a i) ^ 2 = 2 * ‖y‖ ^ 2 * kin1 a ψ x
  simp only [norm_sq3, kin1, Fin.sum_univ_three]; /-> ⊢ (y.ofLp 0 ^ 2 + y.ofLp 1 ^ 2 + y.ofLp 2 ^ 2) * ((fderiv ℝ ψ x) (dir a 0) ^ 2 + (fderiv ℝ ψ x) (dir a 1) ^ 2 + (fderiv ℝ ψ x) (dir a 2) ^ 2) = 2 * (y.ofLp 0 ^ 2 + y.ofLp 1 ^ 2 + y.ofLp 2 ^ 2) * ((fderiv ℝ ψ x) (dir a 0) ^ 2 / 2 + (fderiv ℝ ψ x) (dir a 1) ^ 2 / 2 + (fderiv ℝ ψ x) (dir a 2) ^ 2 / 2) -/ ring

def osc (r : ℝ) (ψ : Conf n → ℝ) (a : Fin n) (p : Space × Conf n) : ℝ :=
  if ‖p.1 - p.2 a‖ ≤ r then (ψ (update p.2 a p.1) - ψ p.2) ^ 2 else 0

lemma osc_nonneg (r : ℝ) (ψ : Conf n → ℝ) (a : Fin n) (p : Space × Conf n) : 0 ≤ osc r ψ a p := by
  unfold osc; /-> ⊢ 0 ≤ if ‖p.1 - p.2 a‖ ≤ r then (ψ (update p.2 a p.1) - ψ p.2) ^ 2 else 0 -/ positivity

/-- A Poincaré inequality. -/
lemma osc_le (h : Test ψ) {r : ℝ} (hr : 0 ≤ r) (a : Fin n) :
    Integrable (osc r ψ a) ∧ ∫ p, osc r ψ a p ≤ 12 * r ^ 5 * ∫ x, kin1 a ψ x := by
  have := h.cont
  --> this : Continuous ψ
  have k0 : 0 ≤ ∫ x, kin1 a ψ x := integral_nonneg (kin1_nonneg a ψ)
  have hm : Measurable (osc r ψ a) :=
    Measurable.ite (measurableSet_le (by fun_prop) (by fun_prop))
      (Continuous.measurable (by fun_prop)) (by fun_prop)
  have key : ∫⁻ p, ENNReal.ofReal (osc r ψ a p) ≤
      ENNReal.ofReal (12 * r ^ 5 * ∫ x, kin1 a ψ x) := calc
    _ = ∫⁻ x : Conf n, ∫⁻ y in Metric.closedBall (0 : Space) r,
        ENNReal.ofReal ((ψ (x + Pi.single a y) - ψ x) ^ 2) := by
      rw [Measure.volume_eq_prod, lintegral_prod_symm _ hm.ennreal_ofReal.aemeasurable]
      --> ⊢ ∫⁻ (y : Conf n), ∫⁻ (x : Space), ENNReal.ofReal (osc r ψ a (x, y)) ∂volume ∂volume = …
      refine lintegral_congr fun x => ?_
      --> x : Conf n  ⊢ ∫⁻ (x_1 : Space), ENNReal.ofReal (osc r ψ a (x_1, x)) ∂volume = …
      rw [← lintegral_add_left_eq_self _ (x a), ← lintegral_indicator measurableSet_closedBall]
      --> ⊢ ∫⁻ (x_1 : Space), ENNReal.ofReal (osc r ψ a (x a + x_1, x)) ∂volume = ∫⁻ (a_1 : Space), (Metric.closedBall 0 r).indicator (fun y => …) a_1
      refine lintegral_congr fun y => ?_
      --> y : Space  ⊢ ENNReal.ofReal (osc r ψ a (x a + y, x)) = (Metric.closedBall 0 r).indicator … y
      have : update x a (x a + y) = x + Pi.single a y := by
        funext i; /-> i : Fin n  ⊢ update x a (x a + y) i = (x + Pi.single a y) i -/ by_cases hi : i = a <;> simp [hi]
      by_cases hy : ‖y‖ ≤ r <;> simp [osc, hy, this]
    _ ≤ ∫⁻ y in Metric.closedBall (0 : Space) r, ENNReal.ofReal (2 * r ^ 2 * ∫ x, kin1 a ψ x) := by
      have c1 := continuous_single (A := fun _ : Fin n => Space) a
      --> c1 : Continuous fun x => Pi.single a x
      rw [lintegral_lintegral_swap (Measurable.aemeasurable (by
        --> ⊢ Measurable (uncurry fun x y => ENNReal.ofReal ((ψ (x + Pi.single a y) - ψ x) ^ 2))
        unfold uncurry; /-> ⊢ Measurable fun a_1 => (fun x y => ENNReal.ofReal ((ψ (x + Pi.single a y) - ψ x) ^ 2)) a_1.1 a_1.2 -/ exact (Continuous.measurable (by fun_prop)).ennreal_ofReal))]
      --> ⊢ ∫⁻ (y : Space) in Metric.closedBall 0 r, ∫⁻ (x : Conf n), … ≤ …
      refine setLIntegral_mono' measurableSet_closedBall fun y hy => (translate_le h _).trans ?_
      --> y : Space;  hy : y ∈ Metric.closedBall 0 r
      --> ⊢ ∫⁻ (x : Conf n), ENNReal.ofReal ((fderiv ℝ ψ x) (Pi.single a y) ^ 2) ≤ …
      rw [← integral_const_mul, ofReal_integral_eq_lintegral_ofReal ((h.kin1 a).const_mul _).int
        (ae_of_all _ fun x => mul_nonneg (by positivity) (kin1_nonneg a ψ x))]
      --> ⊢ … ≤ ∫⁻ (x : Conf n), ENNReal.ofReal (2 * r ^ 2 * kin1 a ψ x)
      refine lintegral_mono fun x => ENNReal.ofReal_le_ofReal ((fderiv_single_le ψ a y x).trans ?_)
      --> x : Conf n  ⊢ 2 * ‖y‖ ^ 2 * kin1 a ψ x ≤ 2 * r ^ 2 * kin1 a ψ x
      have := kin1_nonneg a ψ x
      --> this : 0 ≤ kin1 a ψ x
      gcongr; /-> ⊢ ‖y‖ ≤ r -/ simpa using hy
    _ ≤ _ := by
      rw [setLIntegral_const, EuclideanSpace.volume_closedBall_fin_three, ← ENNReal.ofReal_pow hr,
        ← ENNReal.ofReal_mul (by positivity), ← ENNReal.ofReal_mul (by positivity)]
      --> ⊢ ENNReal.ofReal (… * (r ^ 3 * (Real.pi * 4 / 3))) ≤ …
      refine ENNReal.ofReal_le_ofReal ?_
      --> ⊢ … * (r ^ 3 * (Real.pi * 4 / 3)) ≤ 12 * r ^ 5 * ∫ (x : Conf n), kin1 a ψ x
      have : 0 ≤ r ^ 5 * ∫ x, kin1 a ψ x := by positivity
      nlinarith [mul_le_mul_of_nonneg_left Real.pi_le_four this]
  have f0 := ae_of_all volume (osc_nonneg r ψ a)
  --> f0 : ∀ᵐ (a_1 : Space × Conf n), 0 ≤ osc r ψ a a_1
  have hi : Integrable (osc r ψ a) := ⟨hm.aestronglyMeasurable,
    (hasFiniteIntegral_iff_ofReal f0).2 (key.trans_lt ENNReal.ofReal_lt_top)⟩
  rw [← ofReal_integral_eq_lintegral_ofReal hi f0] at key
  --> key : ENNReal.ofReal (∫ (x : Space × Conf n), osc r ψ a x) ≤ …
  exact ⟨hi, (ENNReal.ofReal_le_ofReal_iff (by positivity)).1 key⟩

/-- The cube of side `s` that holds `y`. -/
def idx (s : ℝ) (y : Space) : Fin 3 → ℤ := fun k => ⌊y k / s⌋

def cell (s : ℝ) (m : Fin 3 → ℤ) (y : Space) : ℝ := if idx s y = m then 1 else 0

lemma cell_sq (s : ℝ) (m : Fin 3 → ℤ) (y : Space) : cell s m y ^ 2 = cell s m y := by simp [cell]

lemma cell_facts {s : ℝ} (hs : 0 < s) (m : Fin 3 → ℤ) :
    Measurable (cell s m) ∧ Integrable (cell s m) ∧ ∫ y, cell s m y = s ^ 3 := by
  let B : Set (Fin 3 → ℝ) := Set.univ.pi fun k => Set.Ico (m k * s) ((m k + 1) * s)
  have hB : MeasurableSet B := .univ_pi fun _ => measurableSet_Ico
  have hp := PiLp.volume_preserving_ofLp (Fin 3)
  --> hp : MeasurePreserving WithLp.ofLp volume volume
  have e : cell s m = (WithLp.ofLp ⁻¹' B).indicator 1 := by
    classical
    funext y
    --> y : Space  ⊢ cell s m y = (WithLp.ofLp ⁻¹' B).indicator 1 y
    rw [cell, Set.indicator_apply]
    --> ⊢ (if idx s y = m then 1 else 0) = if y ∈ WithLp.ofLp ⁻¹' B then 1 y else 0
    refine if_congr ?_ rfl rfl
    --> ⊢ idx s y = m ↔ y ∈ WithLp.ofLp ⁻¹' B
    simp [B, funext_iff, idx, Int.floor_eq_iff, le_div_iff₀ hs, div_lt_iff₀ hs]
  have e2 : ∫ y, cell s m y = s ^ 3 := by
    rw [e, integral_indicator_one (hp.measurable hB), Measure.real,
      hp.measure_preimage hB.nullMeasurableSet, Real.volume_pi_Ico]
    --> ⊢ (∏ i, ENNReal.ofReal ((↑(m i) + 1) * s - ↑(m i) * s)).toReal = s ^ 3
    simp [add_mul, hs.le]
  exact ⟨e ▸ measurable_const.indicator (hp.measurable hB),
    .of_integral_ne_zero (by rw [e2]; positivity), e2⟩

lemma idx_close {s : ℝ} (hs : 0 < s) {y z : Space} (h : idx s y = idx s z) : ‖y - z‖ ≤ 2 * s := by
  have : ∀ k, (y - z) k ^ 2 ≤ s ^ 2 := fun k => by
    --> k : Fin 3  ⊢ (y - z).ofLp k ^ 2 ≤ s ^ 2
    have := Int.abs_sub_lt_one_of_floor_eq_floor (congrFun h k)
    --> this : |y.ofLp k / s - z.ofLp k / s| < 1
    rw [← sub_div, abs_div, div_lt_one (by positivity)] at this
    --> this : |y.ofLp k - z.ofLp k| < |s|
    exact sq_le_sq.2 this.le
  refine le_of_sq_le_sq ?_ (by positivity)
  --> ⊢ ‖y - z‖ ^ 2 ≤ (2 * s) ^ 2
  rw [norm_sq3]; /-> ⊢ (y - z).ofLp 0 ^ 2 + (y - z).ofLp 1 ^ 2 + (y - z).ofLp 2 ^ 2 ≤ (2 * s) ^ 2 -/ linarith [this 0, this 1, this 2, sq_nonneg s]

/-- The local exclusion principle, summed over the cubes of `M`. -/
lemma pauli_cells {s : ℝ} (hs : 0 < s) (M : Finset (Fin 3 → ℤ)) {χ : Space → ℝ} (hχ : Sm χ)
    (hM : ∀ y, χ y ≤ ∑ m ∈ M, cell s m y) (h : Test ψ) {S : Finset (Fin n)} (h1 : AntiOn S ψ)
    (h2 : AntiOn Sᶜ ψ) :
    ∫ x, (∑ a, χ (x a)) * ψ x ^ 2 ≤ 384 * s ^ 2 * (∫ x, kinetic ψ x) + 4 * #M * ∫ x, ψ x ^ 2 := by
  have cf := cell_facts hs
  --> cf : ∀ (m : Fin 3 → ℤ), Measurable (cell s m) ∧ Integrable (cell s m) volume ∧ ∫ (y : Space), cell s m y = s ^ 3
  have po := fun m => pauli_orbital (cf m).1 (by simpa only [cell_sq] using (cf m).2.1) h h1 h2
  --> po : ∀ (m : Fin 3 → ℤ), (∀ (a : Fin n), Integrable (exch (cell s m) ψ a) volume) ∧ ∑ a, ∫ (p : Space × Conf n), exch (cell s m) ψ a p ≤ 2 * ((∫ (y : Space), cell s m y ^ 2) * ∫ (x : Conf n), ψ x ^ 2)
  have T : ∀ a, Test fun x : Conf n => χ (x a) * ψ x ^ 2 := fun a =>
    h.sq.mul_left (hχ.comp (by fun_prop))
  have key : ∀ a, s ^ 3 * ∫ x, χ (x a) * ψ x ^ 2 ≤
      2 * (∑ m ∈ M, ∫ p, exch (cell s m) ψ a p) + 12 * (2 * s) ^ 5 * ∫ x, kin1 a ψ x := by
    intro a
    --> a : Fin n
    have i1 : ∀ m, Integrable fun x : Conf n => cell s m (x a) * ψ x ^ 2 := fun m =>
      h.sq.int.bdd_mul (c := 1) ((cf m).1.comp (measurable_pi_apply a)).aestronglyMeasurable
        (ae_of_all _ fun x => by unfold cell; /-> m : Fin 3 → ℤ;  x : Conf n  ⊢ ‖if idx s (x a) = m then 1 else 0‖ ≤ 1 -/ split_ifs <;> simp)
    have i2 : ∀ m, Integrable fun p : Space × Conf n =>
        cell s m p.1 * (cell s m (p.2 a) * ψ p.2 ^ 2) := fun m => (cf m).2.1.mul_prod (i1 m)
    have i3 := (integrable_finsetSum M fun m _ => (po m).1 a).const_mul 2
    --> i3 : Integrable (fun x => 2 * ∑ i ∈ M, exch (cell s i) ψ a x) volume
    obtain ⟨i4, e4⟩ := osc_le h (r := 2 * s) (by positivity) a
    --> i4 : Integrable (osc (2 * s) ψ a) volume
    --> e4 : ∫ (p : Space × Conf n), osc (2 * s) ψ a p ≤ 12 * (2 * s) ^ 5 * ∫ (x : Conf n), kin1 a ψ x
    calc _ ≤ s ^ 3 * ∫ x : Conf n, ∑ m ∈ M, cell s m (x a) * ψ x ^ 2 := by
          refine mul_le_mul_of_nonneg_left (integral_mono (T a).int
            (integrable_finsetSum M fun m _ => i1 m) fun x => ?_) (by positivity)
          --> x : Conf n  ⊢ χ (x a) * ψ x ^ 2 ≤ ∑ m ∈ M, cell s m (x a) * ψ x ^ 2
          simp only [← sum_mul]
          --> ⊢ χ (x a) * ψ x ^ 2 ≤ (∑ i ∈ M, cell s i (x a)) * ψ x ^ 2
          exact mul_le_mul_of_nonneg_right (hM _) (sq_nonneg _)
      _ = ∫ p : Space × Conf n, ∑ m ∈ M, cell s m p.1 * (cell s m (p.2 a) * ψ p.2 ^ 2) := by
          rw [integral_finsetSum M fun m _ => i1 m, integral_finsetSum M fun m _ => i2 m, mul_sum]
          --> ⊢ ∑ i ∈ M, s ^ 3 * ∫ (a_1 : Conf n), cell s i (a_1 a) * ψ a_1 ^ 2 ∂volume = ∑ i ∈ M, ∫ (a_1 : Space × Conf n), cell s i a_1.1 * (cell s i (a_1.2 a) * ψ a_1.2 ^ 2) ∂volume
          refine sum_congr rfl fun m _ => ?_
          --> m : Fin 3 → ℤ;  x✝ : m ∈ M
          --> ⊢ s ^ 3 * ∫ (a_1 : Conf n), cell s m (a_1 a) * ψ a_1 ^ 2 ∂volume = ∫ (a_1 : Space × Conf n), cell s m a_1.1 * (cell s m (a_1.2 a) * ψ a_1.2 ^ 2) ∂volume
          rw [← (cf m).2.2, ← integral_prod_mul]; /-> ⊢ ∫ (z : Space × Conf n), cell s m z.1 * (cell s m (z.2 a) * ψ z.2 ^ 2) ∂volume.prod volume = … -/ rfl
      _ ≤ ∫ p, 2 * (∑ m ∈ M, exch (cell s m) ψ a p) + osc (2 * s) ψ a p := by
          refine integral_mono (integrable_finsetSum M fun m _ => i2 m) (i3.add i4) fun p => ?_
          --> p : Space × Conf n
          --> ⊢ ∑ m ∈ M, cell s m p.1 * (cell s m (p.2 a) * ψ p.2 ^ 2) ≤ 2 * ∑ m ∈ M, exch (cell s m) ψ a p + osc (2 * s) ψ a p
          have o0 := osc_nonneg (2 * s) ψ a p
          --> o0 : 0 ≤ osc (2 * s) ψ a p
          simp only [exch, cell, ite_mul, one_mul, zero_mul, sum_ite_eq]
          --> ⊢ (if idx s p.1 ∈ M then if idx s (p.2 a) = idx s p.1 then ψ p.2 ^ 2 else 0 else 0) ≤ (2 * if idx s p.1 ∈ M then ψ p.2 * if idx s (p.2 a) = idx s p.1 then ψ (update p.2 a p.1) else 0 else 0) + osc (2 * s) ψ a p
          split_ifs with c1 c2
          --> c1 : idx s p.1 ∈ M;  c2 : idx s (p.2 a) = idx s p.1
          --> ⊢ ψ p.2 ^ 2 ≤ 2 * (ψ p.2 * ψ (update p.2 a p.1)) + osc (2 * s) ψ a p
          · rw [osc, if_pos (idx_close hs c2.symm)]
            --> ⊢ ψ p.2 ^ 2 ≤ 2 * (ψ p.2 * ψ (update p.2 a p.1)) + (ψ (update p.2 a p.1) - ψ p.2) ^ 2
            linarith [sq_nonneg (ψ (update p.2 a p.1))]
          --> c1 : idx s p.1 ∈ M;  c2 : ¬idx s (p.2 a) = idx s p.1  ⊢ 0 ≤ 2 * (ψ p.2 * 0) + osc (2 * s) ψ a p
          all_goals linarith
      _ ≤ _ := by
          rw [integral_add i3 i4, integral_const_mul, integral_finsetSum M fun m _ => (po m).1 a]
          --> ⊢ 2 * ∑ i ∈ M, ∫ (a_1 : Space × Conf n), exch (cell s i) ψ a a_1 ∂volume + ∫ (a_1 : Space × Conf n), osc (2 * s) ψ a a_1 ∂volume ≤ …
          linarith
  have e1 := sum_le_sum fun a (_ : a ∈ univ) => key a
  --> e1 : ∑ i, s ^ 3 * ∫ (x : Conf n), χ (x i) * ψ x ^ 2 ≤ ∑ i, ((2 * ∑ m ∈ M, ∫ (p : Space × Conf n), exch (cell s m) ψ i p) + 12 * (2 * s) ^ 5 * ∫ (x : Conf n), kin1 i ψ x)
  have e2 := sum_le_sum fun m (_ : m ∈ M) => (po m).2
  --> e2 : ∑ i ∈ M, ∑ a, ∫ (p : Space × Conf n), exch (cell s i) ψ a p ≤ ∑ i ∈ M, 2 * ((∫ (y : Space), cell s i y ^ 2) * ∫ (x : Conf n), ψ x ^ 2)
  rw [sum_comm] at e2
  --> e2 : ∑ y, ∑ x ∈ M, ∫ (p : Space × Conf n), exch (cell s x) ψ y p ≤ …
  simp only [cell_sq, (cf _).2.2, sum_const, nsmul_eq_mul] at e2
  --> e2 : ∑ y, ∑ x ∈ M, ∫ (p : Space × Conf n), exch (cell s x) ψ y p ≤ ↑(#M) * (2 * (s ^ 3 * ∫ (x : Conf n), ψ x ^ 2))
  simp only [sum_add_distrib, ← mul_sum] at e1
  --> e1 : s ^ 3 * ∑ i, ∫ (x : Conf n), χ (x i) * ψ x ^ 2 ≤ (2 * ∑ i, …) + 12 * (2 * s) ^ 5 * ∑ i, ∫ (x : Conf n), kin1 i ψ x
  simp only [sum_mul, kinetic_eq]
  --> ⊢ ∫ (x : Conf n), ∑ i, χ (x i) * ψ x ^ 2 ≤ (384 * s ^ 2 * ∫ (x : Fin n → Space), ∑ i, kin1 i ψ x) + 4 * ↑(#M) * ∫ (x : Conf n), ψ x ^ 2
  rw [integral_finsetSum _ fun a _ => (T a).int, integral_finsetSum _ fun a _ => (h.kin1 a).int]
  --> ⊢ ∑ i, ∫ (a : Conf n), χ (a i) * ψ a ^ 2 ≤ (384 * s ^ 2 * ∑ i, ∫ (a : Conf n), kin1 i ψ a) + 4 * ↑(#M) * ∫ (x : Conf n), ψ x ^ 2
  exact le_of_mul_le_mul_left (by linarith) (pow_pos hs 3)

theorem pauli {χ : Space → ℝ} (hχ : Test χ) (χ1 : ∀ y, χ y ≤ 1) {η : ℝ} (hη : 0 < η) :
    ∃ C : ℝ, ∀ (n : ℕ) (l : ℝ) (S : Finset (Fin n)) (ψ : Conf n → ℝ), 0 < l → Test ψ →
      AntiOn S ψ → AntiOn Sᶜ ψ →
      ∫ x, cnt χ l x * ψ x ^ 2 ≤ η / l ^ 2 * (∫ x, kinetic ψ x) + C * ∫ x, ψ x ^ 2 := by
  obtain ⟨R, -, hR⟩ := hχ.supp.exists_pos_le_norm
  --> R : ℝ;  hR : ∀ (x : Space), R ≤ ‖x‖ → χ x = 0
  obtain ⟨s, hs, rfl⟩ : ∃ s : ℝ, 0 < s ∧ 384 * s ^ 2 = η :=
    ⟨√(η / 384), by positivity, by rw [Real.sq_sqrt (by positivity)]; /-> ⊢ 384 * (η / 384) = η -/ ring⟩
  --> ⊢ ∃ C, ∀ (n : ℕ) (l : ℝ) (S : Finset (Fin n)) (ψ : Conf n → ℝ), 0 < l → Test ψ → AntiOn S ψ → AntiOn Sᶜ ψ → ∫ (x : Conf n), cnt χ l x * ψ x ^ 2 ≤ (384 * s ^ 2 / l ^ 2 * ∫ (x : Fin n → Space), kinetic ψ x) + C * ∫ (x : Conf n), ψ x ^ 2
  let M : Finset (Fin 3 → ℤ) := Fintype.piFinset fun _ => Icc ⌊-R / s⌋ ⌊R / s⌋
  refine ⟨4 * #M, fun n l S ψ hl h h1 h2 => ?_⟩
  --> n : ℕ;  l : ℝ;  S : Finset (Fin n);  ψ : Conf n → ℝ;  hl : 0 < l;  h : Test ψ;  h1 : AntiOn S ψ
  --> h2 : AntiOn Sᶜ ψ  ⊢ ∫ (x : Conf n), cnt χ l x * ψ x ^ 2 ≤ … + 4 * ↑(#M) * ∫ (x : Conf n), ψ x ^ 2
  refine (pauli_cells (div_pos hs hl) M (χ := fun y => χ (l • y)) (hχ.sm.comp (by fun_prop))
    (fun y => ?_) h h1 h2).trans_eq (by ring)
  --> y : Space  ⊢ χ (l • y) ≤ ∑ m ∈ M, cell (s / l) m y
  simp only [cell, sum_ite_eq]
  --> ⊢ χ (l • y) ≤ if idx (s / l) y ∈ M then 1 else 0
  split_ifs with hy
  --> hy : idx (s / l) y ∈ M  ⊢ χ (l • y) ≤ 1
  · exact χ1 _
  --> hy : idx (s / l) y ∉ M  ⊢ χ (l • y) ≤ 0
  refine (hR _ (not_lt.1 fun hlt => hy (Fintype.mem_piFinset.2 fun k => ?_))).le
  --> hlt : ‖l • y‖ < R;  k : Fin 3  ⊢ idx (s / l) y k ∈ Icc ⌊-R / s⌋ ⌊R / s⌋
  have := abs_le.1 ((PiLp.norm_apply_le (l • y) k).trans hlt.le)
  --> this : -R ≤ (l • y).ofLp k ∧ (l • y).ofLp k ≤ R
  rw [idx, show y k / (s / l) = (l • y) k / s by simp; field_simp, mem_Icc]
  --> ⊢ ⌊-R / s⌋ ≤ ⌊(l • y).ofLp k / s⌋ ∧ ⌊(l • y).ofLp k / s⌋ ≤ ⌊R / s⌋
  exact ⟨by gcongr; exact this.1, by gcongr; /-> ⊢ (l • y).ofLp k ≤ R -/ exact this.2⟩

end Ion
end

-- needs:
/-! ## The classical input, and what the triangle inequality gives for it -/
noncomputable section
namespace Ion
open Finset

/-- The Coulomb potential at `x` of a charge at `y`, in units of `1 / ‖x‖` and cut off at `δ ‖x‖`. -/
def soft (δ : ℝ) (x y : Space) : ℝ := 1 / (‖x - y‖ / ‖x‖ + δ)

lemma soft_pos {δ : ℝ} (h : 0 < δ) (x y : Space) : 0 < soft δ x y := by unfold soft; /-> ⊢ 0 < 1 / (‖x - y‖ / ‖x‖ + δ) -/ positivity

lemma soft_mono {δ : ℝ} (h : 0 < δ) (x y : Space) : soft (2 * δ) x y ≤ soft δ x y := by
  unfold soft; gcongr; /-> ⊢ δ ≤ 2 * δ -/ linarith

/-- Among `n` point charges, a fixed fraction sees a screening charge of almost `c n`: a set whose
members all see less than `(c - 12 ε) n` has at most `(1 - ε) n` members. -/
def Screening (c : ℝ) : Prop :=
  ∀ ε : ℝ, 0 < ε → ε ≤ 1 / 20 → ∃ δ > 0, ∀ (ι : Type) (S : Finset ι) (x : ι → Space) (n : ℝ),
    1 ≤ ε * n → #S ≤ n → (∀ a ∈ S, x a ≠ 0) →
    (∀ a ∈ S, ∑ b ∈ S, soft δ (x a) (x b) ≤ (c - 12 * ε) * n) → #S ≤ (1 - ε) * n

/-- The outermost electron sees at least half of every other. -/
theorem screening_half : Screening (1 / 2) := by
  refine fun ε h0 h1 => ⟨ε, h0, fun ι S x n hn hS hx hU => ?_⟩
  --> ε : ℝ;  h0 : 0 < ε;  h1 : ε ≤ 1 / 20;  ι : Type;  S : Finset ι;  x : ι → Space;  n : ℝ
  --> hn : 1 ≤ ε * n;  hS : ↑(#S) ≤ n;  hx : ∀ a ∈ S, x a ≠ 0
  --> hU : ∀ a ∈ S, ∑ b ∈ S, soft ε (x a) (x b) ≤ (1 / 2 - 12 * ε) * n  ⊢ ↑(#S) ≤ (1 - ε) * n
  have n0 : 0 < n := pos_of_mul_pos_right (by linarith) h0.le
  rcases S.eq_empty_or_nonempty with rfl | hne
  --> hS : ↑(#∅) ≤ n;  hx : ∀ a ∈ ∅, x a ≠ 0
  --> hU : ∀ a ∈ ∅, ∑ b ∈ ∅, soft ε (x a) (x b) ≤ (1 / 2 - 12 * ε) * n  ⊢ ↑(#∅) ≤ (1 - ε) * n
  · rw [card_empty, Nat.cast_zero]; /-> ⊢ 0 ≤ (1 - ε) * n -/ exact mul_nonneg (by linarith) n0.le
  --> hne : S.Nonempty
  obtain ⟨a, ha, hm⟩ := S.exists_max_image (fun a => ‖x a‖) hne
  --> a : ι;  ha : a ∈ S;  hm : ∀ x' ∈ S, ‖x x'‖ ≤ ‖x a‖
  have := (card_nsmul_le_sum S _ (1 / (2 + ε)) fun b hb => by
    --> b : ι;  hb : b ∈ S  ⊢ 1 / (2 + ε) ≤ soft ε (x a) (x b)
    unfold soft; gcongr
    --> ⊢ ‖x a - x b‖ / ‖x a‖ ≤ 2
    rw [div_le_iff₀ (norm_pos_iff.2 (hx a ha))]
    --> ⊢ ‖x a - x b‖ ≤ 2 * ‖x a‖
    linarith [norm_sub_le (x a) (x b), hm b hb]).trans (hU a ha)
  --> this : #S • (1 / (2 + ε)) ≤ (1 / 2 - 12 * ε) * n
  rw [nsmul_eq_mul, mul_one_div, div_le_iff₀ (by positivity)] at this
  --> this : ↑(#S) ≤ (1 / 2 - 12 * ε) * n * (2 + ε)
  linarith [mul_pos h0 (mul_pos h0 n0)]

end Ion
end

-- needs: Local Screening
/-! ## Smooth weights that pick out the well screened electrons -/
noncomputable section
namespace Ion
open Finset

variable {n : ℕ} {δ : ℝ}

def rho (y : Space) : ℝ := √(‖y‖ ^ 2 + 1)

lemma sm_rho : Sm rho := ((contDiff_norm_sq ℝ).add contDiff_const).sqrt fun x => by positivity
lemma one_le_rho (y : Space) : 1 ≤ rho y := Real.le_sqrt_of_sq_le (by linarith [sq_nonneg ‖y‖])
lemma rho_pos (y : Space) : 0 < rho y := one_pos.trans_le (one_le_rho y)
lemma le_rho (y : Space) : ‖y‖ ≤ rho y := Real.le_sqrt_of_sq_le (by linarith)
lemma rho_le (y : Space) : rho y ≤ ‖y‖ + 1 :=
  Real.sqrt_le_iff.2 ⟨by positivity, by linarith [norm_nonneg y]⟩

lemma rho_line (y v : Space) : ∃ d, HasDerivAt (fun t : ℝ => rho (y + t • v)) d 0 ∧ |d| ≤ ‖v‖ := by
  refine ⟨inner ℝ y v / rho y, ?_, ?_⟩
  --> ⊢ HasDerivAt (fun t => rho (y + t • v)) (inner ℝ y v / rho y) 0
  · refine (((((hasDerivAt_id' (0 : ℝ)).smul_const v).const_add y).norm_sq.add_const 1).sqrt
      (by positivity)).congr_deriv ?_
    --> ⊢ 2 * inner ℝ (y + 0 • v) (1 • v) / (2 * √(‖y + 0 • v‖ ^ 2 + 1)) = inner ℝ y v / rho y
    simp [rho, mul_div_mul_left]
  --> ⊢ |inner ℝ y v / rho y| ≤ ‖v‖
  · rw [abs_div, abs_of_pos (rho_pos y), div_le_iff₀' (rho_pos y)]
    --> ⊢ |inner ℝ y v| ≤ rho y * ‖v‖
    exact (abs_real_inner_le_norm _ _).trans (by gcongr; /-> ⊢ ‖y‖ ≤ rho y -/ exact le_rho y)

/-- A smooth and bounded function below `‖x‖ / ‖x - y‖`. -/
def kern (δ : ℝ) (x y : Space) : ℝ := (rho x - 1) / (rho (x - y) + δ * rho x)

lemma den_pos (h : 0 < δ) (x y : Space) : 0 < rho (x - y) + δ * rho x :=
  add_pos (rho_pos _) (mul_pos h (rho_pos _))

lemma kern_nonneg (h : 0 < δ) (x y : Space) : 0 ≤ kern δ x y :=
  div_nonneg (sub_nonneg.2 (one_le_rho x)) (den_pos h x y).le

lemma kern_le (h : 0 < δ) (x y : Space) : kern δ x y ≤ 1 / δ := by
  rw [kern, div_le_div_iff₀ (den_pos h x y) h]; /-> ⊢ (rho x - 1) * δ ≤ 1 * (rho (x - y) + δ * rho x) -/ linarith [rho_pos (x - y)]

lemma kern_le_coulomb (h : 0 < δ) {x y : Space} (hxy : x ≠ y) :
    kern δ x y ≤ ‖x‖ * (1 / ‖x - y‖) := by
  rw [mul_one_div]
  --> ⊢ kern δ x y ≤ ‖x‖ / ‖x - y‖
  exact div_le_div₀ (norm_nonneg _) (by linarith [rho_le x]) (norm_sub_pos_iff.2 hxy)
    (by linarith [le_rho (x - y), mul_pos h (rho_pos x)])

lemma kern_line (h : 0 < δ) : ∃ K ≥ 0, ∀ x y v w : Space, ∃ d,
    HasDerivAt (fun t : ℝ => kern δ (x + t • v) (y + t • w)) d 0 ∧
      |rho x * d| ≤ K * (‖v‖ + ‖w‖) := by
  refine ⟨1 / δ * (1 + 1 / δ * (1 + δ)), by positivity, fun x y v w => ?_⟩
  --> x y v w : Space  ⊢ ∃ d, … ∧ |rho x * d| ≤ 1 / δ * (1 + 1 / δ * (1 + δ)) * (‖v‖ + ‖w‖)
  obtain ⟨d1, h1, b1⟩ := rho_line x v
  --> d1 : ℝ;  h1 : HasDerivAt (fun t => rho (x + t • v)) d1 0;  b1 : |d1| ≤ ‖v‖
  obtain ⟨d2, h2, b2⟩ := rho_line (x - y) (v - w)
  --> d2 : ℝ;  h2 : HasDerivAt (fun t => rho (x - y + t • (v - w))) d2 0;  b2 : |d2| ≤ ‖v - w‖
  replace b1 : |d1| ≤ ‖v‖ + ‖w‖ := by linarith [norm_nonneg w]
  replace b2 := b2.trans (norm_sub_le _ _)
  --> b2 : |d2| ≤ ‖v‖ + ‖w‖
  have D0 := den_pos h x y
  --> D0 : 0 < rho (x - y) + δ * rho x
  refine ⟨(d1 - kern δ x y * (d2 + δ * d1)) / (rho (x - y) + δ * rho x), ?_, ?_⟩
  --> ⊢ HasDerivAt … ((d1 - kern δ x y * (d2 + δ * d1)) / (rho (x - y) + δ * rho x)) 0
  · have e : ∀ t : ℝ, x + t • v - (y + t • w) = x - y + t • (v - w) := fun t => by module
    simp only [kern, e]
    --> ⊢ HasDerivAt (fun t => (rho (x + t • v) - 1) / (rho (x - y + t • (v - w)) + δ * rho (x + t • v))) ((d1 - (rho x - 1) / (rho (x - y) + δ * rho x) * (d2 + δ * d1)) / (rho (x - y) + δ * rho x)) 0
    refine ((h1.sub_const 1).div (h2.fun_add (h1.const_mul δ)) (by simpa using D0.ne')).congr_deriv ?_
    --> ⊢ (d1 * (rho (x - y + 0 • (v - w)) + δ * rho (x + 0 • v)) - (rho (x + 0 • v) - 1) * (d2 + δ * d1)) / (rho (x - y + 0 • (v - w)) + δ * rho (x + 0 • v)) ^ 2 = … / (rho (x - y) + δ * rho x)
    simp only [zero_smul, add_zero]
    --> ⊢ (d1 * (rho (x - y) + δ * rho x) - (rho x - 1) * (d2 + δ * d1)) / (rho (x - y) + δ * rho x) ^ 2 = …
    generalize rho (x - y) + δ * rho x = D at *
    --> D : ℝ;  D0 : 0 < D
    --> ⊢ (d1 * D - (rho x - 1) * (d2 + δ * d1)) / D ^ 2 = (d1 - (rho x - 1) / D * (d2 + δ * d1)) / D
    field_simp
  --> ⊢ |rho x * ((d1 - kern δ x y * (d2 + δ * d1)) / (rho (x - y) + δ * rho x))| ≤ …
  · have e1 : |rho x / (rho (x - y) + δ * rho x)| ≤ 1 / δ := by
      rw [abs_of_pos (div_pos (rho_pos x) D0), div_le_div_iff₀ D0 h]; /-> ⊢ rho x * δ ≤ 1 * (rho (x - y) + δ * rho x) -/ linarith [rho_pos (x - y)]
    have e2 : |kern δ x y| ≤ 1 / δ := (abs_of_nonneg (kern_nonneg h x y)).trans_le (kern_le h x y)
    rw [← mul_div_assoc, mul_div_right_comm, abs_mul]
    --> ⊢ |rho x / (rho (x - y) + δ * rho x)| * |d1 - kern δ x y * (d2 + δ * d1)| ≤ …
    grw [e1, abs_sub, abs_mul, e2, abs_add_le, abs_mul, b1, b2, abs_of_pos h]
    --> ⊢ 1 / δ * (‖v‖ + ‖w‖ + 1 / δ * (‖v‖ + ‖w‖ + δ * (‖v‖ + ‖w‖))) ≤ 1 / δ * (1 + 1 / δ * (1 + δ)) * (‖v‖ + ‖w‖)
    exact le_of_eq (by ring)

/-- The charge that screens the nucleus from electron `a`, as a fraction of `n`. -/
def scr (δ : ℝ) (a : Fin n) (x : Conf n) : ℝ := (∑ b, kern δ (x a) (x b)) / n

def wt (p : ℝ → ℝ) (δ : ℝ) (a : Fin n) (x : Conf n) : ℝ := rho (x a) * p (scr δ a x)

lemma sm_wt {p : ℝ → ℝ} (hp : Sm p) (h : 0 < δ) (a : Fin n) (l : ℝ) :
    Sm fun x : Conf n => wt p δ a (l • x) := by
  have h1 : Sm fun x : Conf n => rho (l • x a) := sm_rho.comp (by fun_prop)
  have h2 : ∀ b, Sm fun x : Conf n => rho (l • x a - l • x b) := fun b => sm_rho.comp (by fun_prop)
  exact h1.mul (hp.comp ((ContDiff.sum fun b _ => (h1.sub contDiff_const).div
    ((h2 b).add (contDiff_const.mul h1)) fun x => (den_pos h _ _).ne').div_const _))

lemma wt_perm (p : ℝ → ℝ) (l : ℝ) (a : Fin n) (x : Conf n) (σ : Equiv.Perm (Fin n)) :
    wt p δ a (l • (x ∘ σ)) = wt p δ (σ a) (l • x) := by
  simp only [wt, scr, Pi.smul_apply, Function.comp_apply]
  --> ⊢ rho (l • x (σ a)) * p ((∑ x_1, kern δ (l • x (σ a)) (l • x (σ x_1))) / ↑n) = rho (l • x (σ a)) * p ((∑ x_1, kern δ (l • x (σ a)) (l • x x_1)) / ↑n)
  rw [Equiv.sum_comp σ fun b => kern δ (l • x (σ a)) (l • x b)]

lemma wt_line {p : ℝ → ℝ} {L : ℝ} (hp : Sm p) (hL : ∀ t, |deriv p t| ≤ L) (p1 : ∀ t, |p t| ≤ 1)
    (h : 0 < δ) : ∃ C ≥ 0, ∀ (n : ℕ) (a : Fin n) (x v : Conf n), ∃ d,
      HasDerivAt (fun t : ℝ => wt p δ a (x + t • v)) d 0 ∧ |d| ≤ C * (‖v a‖ + (∑ b, ‖v b‖) / n) := by
  obtain ⟨K, K0, hK⟩ := kern_line h
  --> K : ℝ;  K0 : K ≥ 0
  --> hK : ∀ (x y v w : Space), ∃ d, HasDerivAt (fun t => kern δ (x + t • v) (y + t • w)) d 0 ∧ |rho x * d| ≤ K * (‖v‖ + ‖w‖)
  have L0 : 0 ≤ L := (abs_nonneg _).trans (hL 0)
  refine ⟨1 + L * K, by positivity, fun n a x v => ?_⟩
  --> n : ℕ;  a : Fin n;  x v : Conf n
  --> ⊢ ∃ d, HasDerivAt (fun t => wt p δ a (x + t • v)) d 0 ∧ |d| ≤ (1 + L * K) * (‖v a‖ + (∑ b, ‖v b‖) / ↑n)
  have n0 : (0 : ℝ) < n := by exact_mod_cast a.pos
  obtain ⟨d1, h1, b1⟩ := rho_line (x a) (v a)
  --> d1 : ℝ;  h1 : HasDerivAt (fun t => rho (x a + t • v a)) d1 0;  b1 : |d1| ≤ ‖v a‖
  choose d h2 b2 using fun b => hK (x a) (x b) (v a) (v b)
  --> d : Fin n → ℝ
  --> h2 : ∀ (b : Fin n), HasDerivAt (fun t => kern δ (x a + t • v a) (x b + t • v b)) (d b) 0
  --> b2 : ∀ (b : Fin n), |rho (x a) * d b| ≤ K * (‖v a‖ + ‖v b‖)
  have h3 : HasDerivAt (fun t : ℝ => scr δ a (x + t • v)) ((∑ b, d b) / n) 0 :=
    (HasDerivAt.fun_sum fun b _ => h2 b).div_const _
  refine ⟨d1 * p (scr δ a x) + deriv p (scr δ a x) * ((∑ b, rho (x a) * d b) / n), ?_, ?_⟩
  --> ⊢ HasDerivAt (fun t => wt p δ a (x + t • v)) (d1 * p (scr δ a x) + deriv p (scr δ a x) * ((∑ b, rho (x a) * d b) / ↑n)) 0
  · refine (h1.fun_mul ((hp.diff _).hasDerivAt.comp 0 h3)).congr_deriv ?_
    --> ⊢ d1 * (p ∘ fun t => scr δ a (x + t • v)) 0 + rho (x a + 0 • v a) * (deriv p (scr δ a (x + 0 • v)) * ((∑ b, d b) / ↑n)) = d1 * p (scr δ a x) + …
    simp [← mul_sum]; /-> ⊢ rho (x a) * (deriv p (scr δ a x) * ((∑ b, d b) / ↑n)) = deriv p (scr δ a x) * ((rho (x a) * ∑ b, d b) / ↑n) -/ ring
  --> ⊢ |d1 * p (scr δ a x) + deriv p (scr δ a x) * ((∑ b, rho (x a) * d b) / ↑n)| ≤ …
  · have e : |(∑ b, rho (x a) * d b) / n| ≤ K * (‖v a‖ + (∑ b, ‖v b‖) / n) := by
      rw [abs_div, abs_of_pos n0, div_le_iff₀ n0]
      --> ⊢ |∑ b, rho (x a) * d b| ≤ K * (‖v a‖ + (∑ b, ‖v b‖) / ↑n) * ↑n
      refine (abs_sum_le_sum_abs _ _).trans ((sum_le_sum fun b _ => b2 b).trans_eq ?_)
      --> ⊢ ∑ i, K * (‖v a‖ + ‖v i‖) = K * (‖v a‖ + (∑ b, ‖v b‖) / ↑n) * ↑n
      simp [← mul_sum, sum_add_distrib]; /-> ⊢ K * (↑n * ‖v a‖ + ∑ x, ‖v x‖) = K * (‖v a‖ + (∑ x, ‖v x‖) / ↑n) * ↑n -/ field_simp
    grw [abs_add_le, abs_mul, abs_mul, e, hL, p1, b1]
    --> ⊢ ‖v a‖ * 1 + L * (K * (‖v a‖ + (∑ b, ‖v b‖) / ↑n)) ≤ (1 + L * K) * (‖v a‖ + (∑ b, ‖v b‖) / ↑n)
    linarith [div_nonneg (sum_nonneg (s := univ) fun b _ => norm_nonneg (v b)) n0.le]

lemma kinetic_wt {p : ℝ → ℝ} {L : ℝ} (hp : Sm p) (hL : ∀ t, |deriv p t| ≤ L) (p1 : ∀ t, |p t| ≤ 1)
    (h : 0 < δ) : ∃ C ≥ (0 : ℝ), ∀ (n : ℕ) (a : Fin n) (l : ℝ) (x : Conf n), 0 < l →
      kinetic (fun x => wt p δ a (l • x)) x ≤ C * l ^ 2 := by
  obtain ⟨C, C0, hC⟩ := wt_line hp hL p1 h
  --> C : ℝ;  C0 : C ≥ 0
  --> hC : ∀ (n : ℕ) (a : Fin n) (x v : Conf n), ∃ d, HasDerivAt (fun t => wt p δ a (x + t • v)) d 0 ∧ |d| ≤ C * (‖v a‖ + (∑ b, ‖v b‖) / ↑n)
  refine ⟨6 * C ^ 2, by positivity, fun n a l x hl => ?_⟩
  --> n : ℕ;  a : Fin n;  l : ℝ;  x : Conf n;  hl : 0 < l
  --> ⊢ kinetic (fun x => wt p δ a (l • x)) x ≤ 6 * C ^ 2 * l ^ 2
  have n0 : (0 : ℝ) < n := by exact_mod_cast a.pos
  refine (kinetic_le (c := fun i => C * ((if a = i then l else 0) + l / n)) fun i k => ?_).trans ?_
  --> i : Fin n;  k : Fin 3
  --> ⊢ |(fderiv ℝ (fun x => wt p δ a (l • x)) x) (dir i k)| ≤ C * ((if a = i then l else 0) + l / ↑n)
  · obtain ⟨d, h1, h2⟩ := hC n a (l • x) (l • dir i k)
    --> d : ℝ;  h1 : HasDerivAt (fun t => wt p δ a (l • x + t • l • dir i k)) d 0
    --> h2 : |d| ≤ C * (‖(l • dir i k) a‖ + (∑ b, ‖(l • dir i k) b‖) / ↑n)
    have e : ∀ b, ‖(l • dir i k) b‖ = if b = i then l else 0 := fun b => by
      --> b : Fin n  ⊢ ‖(l • dir i k) b‖ = if b = i then l else 0
      by_cases hb : b = i <;> simp [dir, hb, norm_smul, hl.le]
    have e' : ∀ t : ℝ, l • x + t • l • dir i k = l • (x + t • dir i k) := fun t => by module
    simp only [e'] at h1
    --> h1 : HasDerivAt (fun t => wt p δ a (l • (x + t • dir i k))) d 0
    rw [(sm_wt hp h a l).fderiv_eq h1]
    --> ⊢ |d| ≤ C * ((if a = i then l else 0) + l / ↑n)
    simpa only [e, sum_ite_eq', mem_univ, if_true] using h2
  --> ⊢ 3 / 2 * ∑ i, (C * ((if a = i then l else 0) + l / ↑n)) ^ 2 ≤ 6 * C ^ 2 * l ^ 2
  · grw [sum_sq_le_sq_sum_of_nonneg fun i _ => by positivity]
    --> ⊢ 3 / 2 * (∑ i, C * ((if a = i then l else 0) + l / ↑n)) ^ 2 ≤ 6 * C ^ 2 * l ^ 2
    refine le_of_eq ?_
    --> ⊢ 3 / 2 * (∑ i, C * ((if a = i then l else 0) + l / ↑n)) ^ 2 = 6 * C ^ 2 * l ^ 2
    simp [← mul_sum, sum_add_distrib]; field_simp; /-> ⊢ 3 * C ^ 2 * (1 + 1) ^ 2 = 2 * C ^ 2 * 6 -/ ring

/-- At least `ε n` electrons are near the nucleus or well screened. -/
lemma many_good {c ε : ℝ} (hc : Screening c) (c1 : c ≤ 1) (h0 : 0 < ε) (h1 : ε ≤ 1 / 20) :
    ∃ δ > 0, ∃ M > 0, ∀ (n : ℕ) (x : Conf n) (w : Fin n → ℝ), 1 ≤ ε * n → (∀ a, 0 ≤ w a) →
    (∀ a, ‖x a‖ ≤ M ∨ c - 13 * ε ≤ scr δ a x → 1 ≤ w a) → ε * n ≤ ∑ a, w a := by
  obtain ⟨δ, d0, H⟩ := hc ε h0 h1
  --> δ : ℝ;  d0 : δ > 0
  --> H : ∀ (ι : Type) (S : Finset ι) (x : ι → Space) (n : ℝ), 1 ≤ ε * n → ↑(#S) ≤ n → (∀ a ∈ S, x a ≠ 0) → (∀ a ∈ S, ∑ b ∈ S, soft δ (x a) (x b) ≤ (c - 12 * ε) * n) → ↑(#S) ≤ (1 - ε) * n
  refine ⟨δ / 2, by positivity, max (1 / ε) ((2 + δ) / δ), by positivity, fun n x w hn w0 w1 => ?_⟩
  --> n : ℕ;  x : Conf n;  w : Fin n → ℝ;  hn : 1 ≤ ε * ↑n;  w0 : ∀ (a : Fin n), 0 ≤ w a
  --> w1 : ∀ (a : Fin n), ‖x a‖ ≤ max (1 / ε) ((2 + δ) / δ) ∨ c - 13 * ε ≤ scr (δ / 2) a x → 1 ≤ w a
  have n0 : (0 : ℝ) < n := pos_of_mul_pos_right (by linarith) h0.le
  have bad : ∀ a ∈ univ.filter fun a => w a < 1,
      (1 / ε < ‖x a‖ ∧ (2 + δ) / δ < ‖x a‖) ∧ scr (δ / 2) a x < c - 13 * ε := fun a ha => by
    --> a : Fin n;  ha : a ∈ {a | w a < 1}
    --> ⊢ (1 / ε < ‖x a‖ ∧ (2 + δ) / δ < ‖x a‖) ∧ scr (δ / 2) a x < c - 13 * ε
    simpa only [not_or, not_le, max_lt_iff] using mt (w1 a) (mem_filter.1 ha).2.not_ge
  have few := H _ (univ.filter fun a => w a < 1) x n hn (by simpa using card_le_univ (α := Fin n) _)
    (fun a ha => norm_pos_iff.1 (lt_trans (by positivity) (bad a ha).1.1)) fun a ha => by
      --> a : Fin n;  ha : a ∈ {a | w a < 1}  ⊢ ∑ b with w b < 1, soft δ (x a) (x b) ≤ (c - 12 * ε) * ↑n
      obtain ⟨⟨e1, e2⟩, e3⟩ := bad a ha
      --> e3 : scr (δ / 2) a x < c - 13 * ε;  e1 : 1 / ε < ‖x a‖;  e2 : (2 + δ) / δ < ‖x a‖
      have x0 : 0 < ‖x a‖ := lt_trans (by positivity) e1
      rw [scr] at e3
      --> e3 : (∑ b, kern (δ / 2) (x a) (x b)) / ↑n < c - 13 * ε
      rw [div_lt_iff₀ (by positivity)] at e1 e2 e3
      --> e3 : ∑ b, kern (δ / 2) (x a) (x b) < (c - 13 * ε) * ↑n;  e1 : 1 < ‖x a‖ * ε;  e2 : 2 + δ < ‖x a‖ * δ
      have e4 : ∀ y, (1 - ε) * soft δ (x a) y ≤ kern (δ / 2) (x a) y := fun y => by
        --> y : Space  ⊢ (1 - ε) * soft δ (x a) y ≤ kern (δ / 2) (x a) y
        rw [show (1 - ε) * soft δ (x a) y = (1 - ε) * ‖x a‖ / (‖x a - y‖ + δ * ‖x a‖) by
          unfold soft; /-> ⊢ (1 - ε) * (1 / (‖x a - y‖ / ‖x a‖ + δ)) = (1 - ε) * ‖x a‖ / (‖x a - y‖ + δ * ‖x a‖) -/ field_simp]
        --> ⊢ (1 - ε) * ‖x a‖ / (‖x a - y‖ + δ * ‖x a‖) ≤ kern (δ / 2) (x a) y
        exact div_le_div₀ (sub_nonneg.2 (one_le_rho _)) (by linarith [le_rho (x a)])
          (den_pos (half_pos d0) _ _)
          (by linarith [rho_le (x a - y), mul_le_mul_of_nonneg_left (rho_le (x a)) d0.le])
      refine le_of_mul_le_mul_left ?_ (show 0 < 1 - ε by linarith)
      --> ⊢ (1 - ε) * ∑ b with w b < 1, soft δ (x a) (x b) ≤ (1 - ε) * ((c - 12 * ε) * ↑n)
      rw [mul_sum]
      --> ⊢ ∑ i with w i < 1, (1 - ε) * soft δ (x a) (x i) ≤ (1 - ε) * ((c - 12 * ε) * ↑n)
      refine (sum_le_sum fun b _ => e4 _).trans ((sum_le_sum_of_subset_of_nonneg (subset_univ _)
        fun b _ _ => kern_nonneg (half_pos d0) _ _).trans ?_)
      --> ⊢ ∑ i, kern (δ / 2) (x a) (x i) ≤ (1 - ε) * ((c - 12 * ε) * ↑n)
      linarith [mul_pos h0 (mul_pos h0 n0), mul_le_mul_of_nonneg_left c1 (mul_pos h0 n0).le]
  --> few : ↑(#{a | w a < 1}) ≤ (1 - ε) * ↑n
  have : ∑ a : Fin n, (1 - if w a < 1 then 1 else 0) ≤ ∑ a, w a :=
    sum_le_sum fun a _ => by split_ifs <;> linarith [w0 a]
  simp at this; /-> this : ↑n ≤ ∑ a, w a + ↑(#{x | w x < 1}) -/ linarith

/-- A well screened electron has positive potential energy. -/
lemma screened_gain (h : 0 < δ) {Z l c : ℝ} (hZ : 0 < Z) (hl : 0 < l) (hc : 0 ≤ c) {x : Conf n}
    (hx : Function.Injective x) {a : Fin n} (ha : Z + c + 1 / δ ≤ scr δ a (l • x) * n) :
    l * c ≤ rho (l • x a) ^ 2 * pot1 Z a x := by
  have n0 : (0 : ℝ) < n := by exact_mod_cast a.pos
  have e1 : ∀ b, kern δ (l • x a) (l • x b) ≤
      ‖x a‖ * (1 / ‖x a - x b‖) + if a = b then 1 / δ else 0 := fun b => by
    --> b : Fin n  ⊢ kern δ (l • x a) (l • x b) ≤ ‖x a‖ * (1 / ‖x a - x b‖) + if a = b then 1 / δ else 0
    by_cases hb : a = b
    --> hb : a = b
    · simpa [hb] using kern_le h _ _
    --> hb : ¬a = b
    · refine (kern_le_coulomb h (((smul_right_injective _ hl.ne').comp hx).ne hb)).trans_eq ?_
      --> ⊢ ‖((fun x => l • x) ∘ x) a‖ * (1 / ‖((fun x => l • x) ∘ x) a - ((fun x => l • x) ∘ x) b‖) = …
      simp only [Function.comp_apply, ← smul_sub, norm_smul_of_nonneg hl.le, if_neg hb, add_zero,
        mul_one_div, mul_div_mul_left _ _ hl.ne']
  rw [scr, div_mul_cancel₀ _ n0.ne'] at ha
  --> ha : Z + c + 1 / δ ≤ ∑ b, kern δ ((l • x) a) ((l • x) b)
  have e2 := ha.trans (sum_le_sum fun b _ => e1 b)
  --> e2 : Z + c + 1 / δ ≤ ∑ i, (‖x a‖ * (1 / ‖x a - x i‖) + if a = i then 1 / δ else 0)
  rw [sum_add_distrib, ← mul_sum, sum_ite_eq, if_pos (mem_univ a), add_le_add_iff_right] at e2
  --> e2 : Z + c ≤ ‖x a‖ * ∑ i, 1 / ‖x a - x i‖
  have x0 : 0 < ‖x a‖ := pos_of_mul_pos_left (lt_of_lt_of_le (by positivity) e2) (by positivity)
  have e3 : c / ‖x a‖ ≤ pot1 Z a x := by
    rw [pot1, le_sub_iff_add_le, ← add_div, div_le_iff₀ x0]; /-> ⊢ c + Z ≤ (∑ j, 1 / ‖x a - x j‖) * ‖x a‖ -/ linarith
  have e4 : l * ‖x a‖ ≤ rho (l • x a) ^ 2 := by
    rw [← norm_smul_of_nonneg hl.le]
    --> ⊢ ‖l • x a‖ ≤ rho (l • x a) ^ 2
    exact (le_rho _).trans (le_self_pow₀ (one_le_rho _) two_ne_zero)
  calc l * c = l * ‖x a‖ * (c / ‖x a‖) := by field_simp
    _ ≤ _ := mul_le_mul e4 e3 (by positivity) (sq_nonneg _)

lemma ae_injective (n : ℕ) : ∀ᵐ x : Conf n, Function.Injective x := by
  refine ae_all_iff.2 fun i => ae_all_iff.2 fun j => ?_
  --> i j : Fin n  ⊢ ∀ᵐ (a : Conf n), a i = a j → i = j
  by_cases hij : i = j
  --> hij : i = j
  · simp [hij]
  --> hij : ¬i = j
  let W : Submodule ℝ (Conf n) := LinearMap.eqLocus (M₂ := Space) (LinearMap.proj (R := ℝ) i) (.proj j)
  refine measure_mono_null (fun x hx => ?_) (Measure.addHaar_submodule volume W fun hW => ?_)
  --> x : Conf n;  hx : x ∈ {x | (fun a => a i = a j → i = j) x}ᶜ  ⊢ x ∈ ↑W
  · simpa [W, hij] using hx
  --> hW : W = ⊤  ⊢ False
  · have : dir j 0 ∈ W := hW ▸ Submodule.mem_top
    have : 0 = ee 0 := by simpa [W, dir, hij] using this
    simpa using congrArg norm this

end Ion
end

-- needs: Pauli Weights
/-! ## The theorem of Lieb, Sigal, Simon and Thirring -/
noncomputable section
namespace Ion
open Finset Filter

variable {n : ℕ} {Z E : ℝ}

/-- A state with much kinetic energy lies well above the threshold. -/
lemma core_bound (H : AllLow n Z E) (hZ : 0 ≤ Z) {ψ : Conf (n + 1) → ℝ} (h : Test ψ)
    {S : Finset (Fin (n + 1))} (h1 : AntiOn S ψ) (h2 : AntiOn Sᶜ ψ) :
    (∫ x, kinetic ψ x) / 2 ≤ (n + 1 : ℕ) * (Q Z E ψ + Z ^ 2 * ∫ x, ψ x ^ 2) := by
  simp only [kinetic_eq]
  --> ⊢ (∫ (x : Fin (n + 1) → Space), ∑ i, kin1 i ψ x) / 2 ≤ …
  rw [integral_finsetSum _ fun a _ => (h.kin1 a).int, sum_div]
  --> ⊢ ∑ i, (∫ (a : Conf (n + 1)), kin1 i ψ a) / 2 ≤ ↑(n + 1) * (Q Z E ψ + Z ^ 2 * ∫ (x : Conf (n + 1)), ψ x ^ 2)
  refine (sum_le_card_nsmul _ _ _ fun a _ => remove_hydrogen H hZ h h1 h2 a).trans_eq ?_
  --> ⊢ #univ • … = ↑(n + 1) * (Q Z E ψ + Z ^ 2 * ∫ (x : Conf (n + 1)), ψ x ^ 2)
  rw [nsmul_eq_mul, card_fin]

/-- The criterion: one weight for the core and one for each electron, whose gain pays for their
gradients. -/
lemma criterion (H : AllLow n Z E) {S : Finset (Fin (n + 1))} {l : ℝ} {g : Conf (n + 1) → ℝ}
    {f : Fin (n + 1) → Conf (n + 1) → ℝ} (gs : Sm g) (fs : ∀ a, Sm (f a))
    (gp : ∀ (σ : Equiv.Perm _) x, g (x ∘ σ) = g x)
    (fp : ∀ a (σ : Equiv.Perm _) x, f a (x ∘ σ) = f (σ a) x)
    (core : ∀ ψ, Test ψ → AntiOn S ψ → AntiOn Sᶜ ψ → (∀ x, g x = 0 → ψ x = 0) →
      l * ∫ x, ψ x ^ 2 ≤ Q Z E ψ)
    (pos : ∀ x, 0 < g x ^ 2 + ∑ a, f a x ^ 2)
    (gain : ∀ x, Function.Injective x →
      kinetic g x + ∑ a, kinetic (f a) x ≤ l * g x ^ 2 + ∑ a, pot1 Z a x * f a x ^ 2) :
    Low Z E S := by
  intro ψ h h1 h2
  --> ψ : Conf (n + 1) → ℝ;  h : Test ψ;  h1 : AntiOn S ψ;  h2 : AntiOn Sᶜ ψ  ⊢ 0 ≤ Q Z E ψ
  obtain ⟨φ, e⟩ : ∃ φ, φ = fun x => (√(g x ^ 2 + ∑ a, f a x ^ 2))⁻¹ * ψ x := ⟨_, rfl⟩
  have s0 := fun x => (Real.sqrt_pos.2 (pos x)).ne'
  --> s0 : ∀ (x : Conf (n + 1)), √(g x ^ 2 + ∑ a, f a x ^ 2) ≠ 0
  have T : Test φ := e ▸ h.mul_left ((((gs.pow 2).add (ContDiff.sum fun a _ => (fs a).pow 2)).sqrt
    fun x => (pos x).ne').inv s0)
  have A : ∀ A, AntiOn A ψ → AntiOn A φ := fun A hA => e ▸ hA.mul fun i _ j _ x => by
    --> A : Finset (Fin (n + 1));  hA : AntiOn A ψ;  i : Fin (n + 1);  x✝¹ : i ∈ A;  j : Fin (n + 1)
    --> x✝ : j ∈ A;  x : Fin (n + 1) → Space
    --> ⊢ (√(g (x ∘ ⇑(Equiv.swap i j)) ^ 2 + ∑ a, f a (x ∘ ⇑(Equiv.swap i j)) ^ 2))⁻¹ = (√(g x ^ 2 + ∑ a, f a x ^ 2))⁻¹
    simp only [gp, fp]; /-> ⊢ (√(g x ^ 2 + ∑ x_1, f ((Equiv.swap i j) x_1) x ^ 2))⁻¹ = (√(g x ^ 2 + ∑ a, f a x ^ 2))⁻¹ -/ rw [Equiv.sum_comp (Equiv.swap i j) fun a => f a x ^ 2]
  have Tg := T.mul_left gs
  --> Tg : Test fun x => g x * φ x
  have Tf := fun a => T.mul_left (fs a)
  --> Tf : ∀ (a : Fin (n + 1)), Test fun x => f a x * φ x
  have e1 := core _ Tg ((A _ h1).mul fun i _ j _ => gp _) ((A _ h2).mul fun i _ j _ => gp _)
    fun x hx => by simp [hx]
  --> e1 : l * ∫ (x : Conf (n + 1)), (g x * φ x) ^ 2 ≤ Q Z E fun x => g x * φ x
  have e2 : ∀ a, ∫ x, pot1 Z a x * (f a x * φ x) ^ 2 ≤ Q Z E fun x => f a x * φ x := fun a => by
    --> a : Fin (n + 1)  ⊢ ∫ (x : Conf (n + 1)), pot1 Z a x * (f a x * φ x) ^ 2 ≤ Q Z E fun x => f a x * φ x
    have B : ∀ B, AntiOn B ψ → AntiOn (B.erase a) fun x => f a x * φ x := fun B hB =>
      ((A _ hB).mono (erase_subset _ _)).mul fun i hi j hj x => by
        --> B : Finset (Fin (n + 1));  hB : AntiOn B ψ;  i : Fin (n + 1);  hi : i ∈ B.erase a;  j : Fin (n + 1)
        --> hj : j ∈ B.erase a;  x : Fin (n + 1) → Space  ⊢ f a (x ∘ ⇑(Equiv.swap i j)) = f a x
        rw [fp, Equiv.swap_apply_of_ne_of_ne (ne_of_mem_erase hi).symm (ne_of_mem_erase hj).symm]
    exact (le_add_of_nonneg_left (integral_nonneg (kin1_nonneg _ _))).trans
      (remove_one H (Tf a) (B _ h1) (B _ h2))
  have i1 := (Tg.int_dens Z E).fun_add (integrable_finsetSum univ fun a _ => (Tf a).int_dens Z E)
  --> i1 : Integrable (fun i => dens Z E (fun x => g x * φ x) i + ∑ i_1, dens Z E (fun x => f i_1 x * φ x) i) volume
  have i2 := (Tg.sq.const_mul l).int.fun_add
    (integrable_finsetSum univ fun a _ => (Tf a).int_pot1 Z a)
  --> i2 : Integrable (fun i => l * (g i * φ i) ^ 2 + ∑ i_1, pot1 Z i_1 i * (f i_1 i * φ i) ^ 2) volume
  have e3 := integral_mono_ae i1 ((h.int_dens Z E).fun_add i2) (by
    --> ⊢ (fun i => dens Z E (fun x => g x * φ x) i + ∑ i_1, dens Z E (fun x => f i_1 x * φ x) i) ≤ᵐ[volume] fun i => dens Z E ψ i + (l * (g i * φ i) ^ 2 + ∑ i_1, pot1 Z i_1 i * (f i_1 i * φ i) ^ 2)
    filter_upwards [ae_injective (n + 1)] with x hx
    --> x : Conf (n + 1);  hx : Function.Injective x
    --> ⊢ dens Z E (fun x => g x * φ x) x + ∑ i, dens Z E (fun x => f i x * φ x) x ≤ dens Z E ψ x + (l * (g x * φ x) ^ 2 + ∑ i, pot1 Z i x * (f i x * φ x) ^ 2)
    have := ims (Z := Z) (E := E) (f := fun o : Option (Fin (n + 1)) => o.elim g f)
      (by rintro (_ | a); exacts [gs, fs a]) (by simpa using pos) h.sm T.sm
      (fun x => by simp [e, mul_inv_cancel_left₀ (s0 x)]) x
    --> this : ∑ a, dens Z E (fun x => a.elim g f x * φ x) x ≤ dens Z E ψ x + (∑ a, kinetic (a.elim g f) x) * φ x ^ 2
    simp only [Fintype.sum_option, Option.elim] at this
    --> this : dens Z E (fun x => g x * φ x) x + ∑ x_1, dens Z E (fun x => f x_1 x * φ x) x ≤ dens Z E ψ x + (kinetic g x + ∑ x_1, kinetic (f x_1) x) * φ x ^ 2
    grw [this, gain x hx]
    --> ⊢ dens Z E ψ x + (l * g x ^ 2 + ∑ a, pot1 Z a x * f a x ^ 2) * φ x ^ 2 ≤ …
    simp only [add_mul, sum_mul, mul_pow, mul_assoc, le_refl])
  --> e3 : ∫ (x : Conf (n + 1)), dens Z E (fun x => g x * φ x) x + ∑ i, dens Z E (fun x => f i x * φ x) x ≤ ∫ (x : Conf (n + 1)), dens Z E ψ x + (l * (g x * φ x) ^ 2 + ∑ i, pot1 Z i x * (f i x * φ x) ^ 2)
  rw [integral_add (h.int_dens Z E) i2, integral_add (Tg.int_dens Z E)
    (integrable_finsetSum univ fun a _ => (Tf a).int_dens Z E), integral_add (Tg.sq.const_mul l).int
    (integrable_finsetSum univ fun a _ => (Tf a).int_pot1 Z a),
    integral_finsetSum univ fun a _ => (Tf a).int_dens Z E,
    integral_finsetSum univ fun a _ => (Tf a).int_pot1 Z a, integral_const_mul] at e3
  --> e3 : (∫ (a : Conf (n + 1)), dens Z E (fun x => g x * φ x) a) + ∑ i, ∫ (a : Conf (n + 1)), dens Z E (fun x => f i x * φ x) a ≤ (∫ (a : Conf (n + 1)), dens Z E ψ a) + ((l * ∫ (a : Conf (n + 1)), (g a * φ a) ^ 2) + ∑ i, ∫ (a : Conf (n + 1)), pot1 Z i a * (f i a * φ a) ^ 2)
  have e4 := sum_le_sum fun a (_ : a ∈ univ) => e2 a
  --> e4 : ∑ i, ∫ (x : Conf (n + 1)), pot1 Z i x * (f i x * φ x) ^ 2 ≤ ∑ i, Q Z E fun x => f i x * φ x
  simp only [Q] at e1 e4 ⊢
  --> e1 : l * ∫ (x : Conf (n + 1)), (g x * φ x) ^ 2 ≤ ∫ (x : Conf (n + 1)), dens Z E (fun x => g x * φ x) x
  --> e4 : … ≤ ∑ i, ∫ (x : Conf (n + 1)), dens Z E (fun x => f i x * φ x) x
  --> ⊢ 0 ≤ ∫ (x : Conf (n + 1)), dens Z E ψ x
  linarith

/-- States with a fraction `c` of the electrons within `O(1 / n)` of the nucleus lie high. -/
lemma core_eventually {χ : Space → ℝ} (hχ : Test χ) (χ1 : ∀ y, χ y ≤ 1) {c κ : ℝ} (hc : 0 < c)
    (hκ : 0 < κ) : ∀ᶠ m : ℝ in atTop, ∀ (n : ℕ) (Z E : ℝ) (S : Finset (Fin (n + 1))) ψ,
      (n + 1 : ℕ) = m → 0 ≤ Z → Z ≤ m → AllLow n Z E → Test ψ → AntiOn S ψ → AntiOn Sᶜ ψ →
      (∀ x, cnt χ (κ * m) x ≤ c * m → ψ x = 0) → κ * m * ∫ x, ψ x ^ 2 ≤ Q Z E ψ := by
  obtain ⟨C, hC⟩ := pauli hχ χ1 (η := c * κ ^ 2 / 8) (by positivity)
  --> C : ℝ
  --> hC : ∀ (n : ℕ) (l : ℝ) (S : Finset (Fin n)) (ψ : Conf n → ℝ), 0 < l → Test ψ → AntiOn S ψ → AntiOn Sᶜ ψ → ∫ (x : Conf n), cnt χ l x * ψ x ^ 2 ≤ (c * κ ^ 2 / 8 / l ^ 2 * ∫ (x : Fin n → Space), kinetic ψ x) + C * ∫ (x : Conf n), ψ x ^ 2
  filter_upwards [eventually_ge_atTop κ, eventually_ge_atTop (2 * C / c)]
    with m m1 m2 n Z E S ψ hm Z0 Z1 H h h1 h2 h3
  --> m : ℝ;  m1 : κ ≤ m;  m2 : 2 * C / c ≤ m;  n : ℕ;  Z E : ℝ;  S : Finset (Fin (n + 1))
  --> ψ : Conf (n + 1) → ℝ;  hm : ↑(n + 1) = m;  Z0 : 0 ≤ Z;  Z1 : Z ≤ m;  H : AllLow n Z E;  h : Test ψ
  --> h1 : AntiOn S ψ;  h2 : AntiOn Sᶜ ψ;  h3 : ∀ (x : Conf (n + 1)), cnt χ (κ * m) x ≤ c * m → ψ x = 0
  have m0 : 0 < m := hκ.trans_le m1
  rw [div_le_iff₀ hc] at m2
  --> m2 : 2 * C ≤ m * c
  have N0 : 0 ≤ ∫ x, ψ x ^ 2 := by positivity
  have e1 := (integral_mono (h.sq.const_mul (c * m)).int (h.sq.mul_left (sm_cnt hχ.sm (κ * m))).int
    fun x => by
      --> x : Conf (n + 1)  ⊢ c * m * ψ x ^ 2 ≤ cnt χ (κ * m) x * ψ x ^ 2
      rcases le_total (cnt χ (κ * m) x) (c * m) with hx | hx
      --> hx : cnt χ (κ * m) x ≤ c * m
      · simp [h3 x hx]
      --> hx : c * m ≤ cnt χ (κ * m) x
      · exact mul_le_mul_of_nonneg_right hx (sq_nonneg _)).trans
    (hC _ _ S ψ (by positivity) h h1 h2)
  --> e1 : ∫ (x : Conf (n + 1)), c * m * ψ x ^ 2 ≤ (c * κ ^ 2 / 8 / (κ * m) ^ 2 * ∫ (x : Fin (n + 1) → Space), kinetic ψ x) + C * ∫ (x : Conf (n + 1)), ψ x ^ 2
  rw [integral_const_mul, show c * κ ^ 2 / 8 / (κ * m) ^ 2 = c / (8 * m ^ 2) by field_simp] at e1
  --> e1 : c * m * ∫ (a : Conf (n + 1)), ψ a ^ 2 ≤ (c / (8 * m ^ 2) * …) + C * ∫ (x : Conf (n + 1)), ψ x ^ 2
  have e2 : 4 * m ^ 3 * ∫ x, ψ x ^ 2 ≤ ∫ x, kinetic ψ x := by
    refine le_of_mul_le_mul_left ?_ (show 0 < c / (8 * m ^ 2) by positivity)
    --> ⊢ c / (8 * m ^ 2) * (4 * m ^ 3 * ∫ (x : Conf (n + 1)), ψ x ^ 2) ≤ c / (8 * m ^ 2) * …
    rw [← mul_assoc, show c / (8 * m ^ 2) * (4 * m ^ 3) = c * m / 2 by field_simp; /-> ⊢ 4 * 2 = 8 -/ ring]
    --> ⊢ c * m / 2 * ∫ (x : Conf (n + 1)), ψ x ^ 2 ≤ c / (8 * m ^ 2) * ∫ (x : Fin (n + 1) → Space), kinetic ψ x
    linarith [mul_le_mul_of_nonneg_right m2 N0]
  have e3 := core_bound H Z0 h h1 h2
  --> e3 : (∫ (x : Fin (n + 1) → Space), kinetic ψ x) / 2 ≤ ↑(n + 1) * (Q Z E ψ + Z ^ 2 * ∫ (x : Conf (n + 1)), ψ x ^ 2)
  rw [hm] at e3
  --> e3 : (∫ (x : Fin (n + 1) → Space), kinetic ψ x) / 2 ≤ m * (Q Z E ψ + Z ^ 2 * ∫ (x : Conf (n + 1)), ψ x ^ 2)
  have e4 : m * (Z ^ 2 * ∫ x, ψ x ^ 2) ≤ m * (m ^ 2 * ∫ x, ψ x ^ 2) := by gcongr
  refine le_of_mul_le_mul_left ?_ m0
  --> ⊢ m * (κ * m * ∫ (x : Conf (n + 1)), ψ x ^ 2) ≤ m * Q Z E ψ
  linarith [mul_le_mul_of_nonneg_right m1 (mul_nonneg (sq_nonneg m) N0)]

theorem claim_of_screening {b c : ℝ} (hc : Screening c) (c1 : c ≤ 1) (hb : b < c) : Claim b := by
  obtain ⟨ε, ε0, ε1, εb⟩ : ∃ ε : ℝ, 0 < ε ∧ ε ≤ 1 / 20 ∧ ε ≤ (c - b) / 15 :=
    ⟨min _ _, lt_min (by norm_num) (by linarith), min_le_left _ _, min_le_right _ _⟩
  obtain ⟨δ, δ0, M, M0, good⟩ := many_good hc c1 ε0 ε1
  --> δ : ℝ;  δ0 : δ > 0;  M : ℝ;  M0 : M > 0
  --> good : ∀ (n : ℕ) (x : Conf n) (w : Fin n → ℝ), 1 ≤ ε * ↑n → (∀ (a : Fin n), 0 ≤ w a) → (∀ (a : Fin n), ‖x a‖ ≤ M ∨ c - 13 * ε ≤ scr δ a x → 1 ≤ w a) → ε * ↑n ≤ ∑ a, w a
  obtain ⟨χ, hχ, χ0, χ1, χM, -⟩ := exists_bump 0 M0 (lt_add_one M)
  --> χ : Space → ℝ;  hχ : Test χ;  χ0 : ∀ (y : Space), 0 ≤ χ y;  χ1 : ∀ (y : Space), χ y ≤ 1
  --> χM : ∀ (y : Space), ‖y - 0‖ ≤ M → χ y = 1
  obtain ⟨p, Lp, ps, pL, pb, p0, p1⟩ := exists_step (a := c - 14 * ε) (b := c - 13 * ε) (by linarith)
  --> p : ℝ → ℝ;  Lp : ℝ;  ps : Sm p;  pL : ∀ (t : ℝ), |deriv p t| ≤ Lp;  pb : ∀ (t : ℝ), |p t| ≤ 1
  --> p0 : ∀ t ≤ c - 14 * ε, p t = 0;  p1 : ∀ (t : ℝ), c - 13 * ε ≤ t → p t = 1
  obtain ⟨q, Lq, qs, qL, -, q0, q1⟩ := exists_step (a := ε / 4) (b := ε / 2) (by linarith)
  --> q : ℝ → ℝ;  Lq : ℝ;  qs : Sm q;  qL : ∀ (t : ℝ), |deriv q t| ≤ Lq;  q0 : ∀ t ≤ ε / 4, q t = 0
  --> q1 : ∀ (t : ℝ), ε / 2 ≤ t → q t = 1
  obtain ⟨C1, C10, hC1⟩ := kinetic_wt ps pL pb δ0
  --> C1 : ℝ;  C10 : C1 ≥ 0
  --> hC1 : ∀ (n : ℕ) (a : Fin n) (l : ℝ) (x : Conf n), 0 < l → kinetic (fun x => wt p δ a (l • x)) x ≤ C1 * l ^ 2
  obtain ⟨C2, C20, hC2⟩ := kinetic_cnt hχ Lq
  --> C2 : ℝ;  C20 : 0 ≤ C2
  --> hC2 : ∀ (p : ℝ → ℝ), Sm p → (∀ (t : ℝ), |deriv p t| ≤ Lq) → ∀ (n : ℕ) (l : ℝ) (x : Conf n), kinetic (fun x => p (cnt χ l x)) x ≤ C2 * ↑n * l ^ 2
  obtain ⟨κ, κ0, hκ⟩ := exists_pos_mul_lt (a := ε ^ 2 / 4) (by positivity) (C1 + C2)
  --> κ : ℝ;  κ0 : 0 < κ;  hκ : (C1 + C2) * κ < ε ^ 2 / 4
  have lim : Tendsto (fun n : ℕ => ((n + 1 : ℕ) : ℝ)) atTop atTop :=
    tendsto_natCast_atTop_atTop.comp (tendsto_add_atTop_nat 1)
  filter_upwards [lim.eventually (core_eventually hχ χ1 (c := ε / 4) (by positivity) κ0),
    lim.eventually_ge_atTop (1 / ε), lim.eventually_ge_atTop (2 * (1 / δ) / ε)]
    with n core m1 m2 Z Z0 Zb E H
  --> n : ℕ
  --> core : ∀ (n_1 : ℕ) (Z E : ℝ) (S : Finset (Fin (n_1 + 1))) (ψ : Conf (n_1 + 1) → ℝ), ↑(n_1 + 1) = ↑(n + 1) → 0 ≤ Z → Z ≤ ↑(n + 1) → AllLow n_1 Z E → Test ψ → AntiOn S ψ → AntiOn Sᶜ ψ → (∀ (x : Conf (n_1 + 1)), cnt χ (κ * ↑(n + 1)) x ≤ ε / 4 * ↑(n + 1) → ψ x = 0) → κ * ↑(n + 1) * ∫ (x : Conf (n_1 + 1)), ψ x ^ 2 ≤ Q Z E ψ
  --> m1 : 1 / ε ≤ ↑(n + 1);  m2 : 2 * (1 / δ) / ε ≤ ↑(n + 1);  Z : ℝ;  Z0 : 0 < Z;  Zb : Z ≤ b * ↑n;  E : ℝ
  --> H : EnergyAtLeast n ((n + 1) / 2) [(Z, !₂[0, 0, 0])] E
  --> ⊢ EnergyAtLeast (n + 1) ((n + 2) / 2) [(Z, !₂[0, 0, 0])] E
  rw [energyAtLeast_iff] at H
  --> H : AllLow n Z E
  refine (energyAtLeast_iff (n := n + 1)).2 fun S => ?_
  --> S : Finset (Fin (n + 1))  ⊢ Low Z E S
  rw [div_le_iff₀' ε0] at m1 m2
  --> m1 : 1 ≤ ε * ↑(n + 1);  m2 : 2 * (1 / δ) ≤ ε * ↑(n + 1)
  replace Zb : Z ≤ (c - 15 * ε) * (n + 1 : ℕ) := Zb.trans (mul_le_mul (by linarith) (by simp)
    (by positivity) (by linarith [pos_of_mul_pos_left (Z0.trans_le Zb) n.cast_nonneg]))
  have m0 : (0 : ℝ) < (n + 1 : ℕ) := by positivity
  generalize hm : ((n + 1 : ℕ) : ℝ) = m at core m0 m1 m2 Zb
  --> m : ℝ;  hm : ↑(n + 1) = m
  --> core : ∀ (n : ℕ) (Z E : ℝ) (S : Finset (Fin (n + 1))) (ψ : Conf (n + 1) → ℝ), ↑(n + 1) = m → 0 ≤ Z → Z ≤ m → AllLow n Z E → Test ψ → AntiOn S ψ → AntiOn Sᶜ ψ → (∀ (x : Conf (n + 1)), cnt χ (κ * m) x ≤ ε / 4 * m → ψ x = 0) → κ * m * ∫ (x : Conf (n + 1)), ψ x ^ 2 ≤ Q Z E ψ
  --> m0 : 0 < m;  m1 : 1 ≤ ε * m;  m2 : 2 * (1 / δ) ≤ ε * m;  Zb : Z ≤ (c - 15 * ε) * m
  have l0 : 0 < κ * m := by positivity
  have Qs : Sm fun t : ℝ => m * q (t / m) := contDiff_const.mul (qs.comp (by fun_prop))
  -- Many electrons are in the core, or many are well screened.
  have alt : ∀ x : Conf (n + 1), q (cnt χ (κ * m) x / m) = 1 ∨
      ε * m / 2 ≤ ∑ a, p (scr δ a ((κ * m) • x)) ^ 2 := by
    intro x
    --> x : Conf (n + 1)
    have := good _ ((κ * m) • x) (fun a => χ ((κ * m) • x a) + p (scr δ a ((κ * m) • x)) ^ 2)
      (by rwa [hm]) (fun a => add_nonneg (χ0 _) (sq_nonneg _)) (by
        --> ⊢ ∀ (a : Fin (n + 1)), ‖((κ * m) • x) a‖ ≤ M ∨ c - 13 * ε ≤ scr δ a ((κ * m) • x) → 1 ≤ χ ((κ * m) • x a) + p (scr δ a ((κ * m) • x)) ^ 2
        rintro a (ha | ha)
        --> a : Fin (n + 1);  ha : ‖((κ * m) • x) a‖ ≤ M
        · rw [χM _ (by rwa [sub_zero])]; /-> ⊢ 1 ≤ 1 + p (scr δ a ((κ * m) • x)) ^ 2 -/ exact le_add_of_nonneg_right (sq_nonneg _)
        --> a : Fin (n + 1);  ha : c - 13 * ε ≤ scr δ a ((κ * m) • x)
        · rw [p1 _ ha]; /-> ⊢ 1 ≤ χ ((κ * m) • x a) + 1 ^ 2 -/ linarith [χ0 ((κ * m) • x a)])
    --> this : ε * ↑(n + 1) ≤ ∑ a, (χ ((κ * m) • x a) + p (scr δ a ((κ * m) • x)) ^ 2)
    rw [hm, sum_add_distrib] at this
    --> this : ε * m ≤ ∑ x_1, χ ((κ * m) • x x_1) + ∑ x_1, p (scr δ x_1 ((κ * m) • x)) ^ 2
    refine or_iff_not_imp_right.2 fun h => q1 _ ?_
    --> h : ¬ε * m / 2 ≤ ∑ a, p (scr δ a ((κ * m) • x)) ^ 2  ⊢ ε / 2 ≤ cnt χ (κ * m) x / m
    rw [le_div_iff₀ m0, cnt]; /-> ⊢ ε / 2 * m ≤ ∑ i, χ ((κ * m) • x i) -/ linarith
  refine criterion H (l := κ * m) (g := fun x => m * q (cnt χ (κ * m) x / m))
    (f := fun a x => wt p δ a ((κ * m) • x)) (Qs.comp (sm_cnt hχ.sm _)) (fun a => sm_wt ps δ0 a _)
    (fun σ x => by simp only [cnt_perm]) (fun a σ x => wt_perm p _ a x σ) ?_ (fun x => ?_)
    fun x hx => ?_
  --> ⊢ ∀ (ψ : Conf (n + 1) → ℝ), Test ψ → AntiOn S ψ → AntiOn Sᶜ ψ → (∀ (x : Conf (n + 1)), m * q (cnt χ (κ * m) x / m) = 0 → ψ x = 0) → κ * m * ∫ (x : Conf (n + 1)), ψ x ^ 2 ≤ Q Z E ψ
  · intro ψ h h1 h2 h3
    --> ψ : Conf (n + 1) → ℝ;  h : Test ψ;  h1 : AntiOn S ψ;  h2 : AntiOn Sᶜ ψ
    --> h3 : ∀ (x : Conf (n + 1)), m * q (cnt χ (κ * m) x / m) = 0 → ψ x = 0
    refine core n Z E S ψ hm Z0.le (by linarith [mul_le_mul_of_nonneg_right c1 m0.le]) H h h1 h2
      fun x hx => h3 x ?_
    --> x : Conf (n + 1);  hx : cnt χ (κ * m) x ≤ ε / 4 * m  ⊢ m * q (cnt χ (κ * m) x / m) = 0
    rw [q0 _ ((div_le_iff₀ m0).2 hx), mul_zero]
  --> x : Conf (n + 1)  ⊢ 0 < (m * q (cnt χ (κ * m) x / m)) ^ 2 + ∑ a, wt p δ a ((κ * m) • x) ^ 2
  · rcases alt x with h | h
    --> h : q (cnt χ (κ * m) x / m) = 1
    · rw [h]; /-> ⊢ 0 < (m * 1) ^ 2 + ∑ a, wt p δ a ((κ * m) • x) ^ 2 -/ positivity
    --> h : ε * m / 2 ≤ ∑ a, p (scr δ a ((κ * m) • x)) ^ 2
    · refine add_pos_of_nonneg_of_pos (sq_nonneg _) (lt_of_lt_of_le (by positivity)
        (h.trans (sum_le_sum fun a _ => ?_)))
      --> a : Fin (n + 1);  x✝ : a ∈ univ  ⊢ p (scr δ a ((κ * m) • x)) ^ 2 ≤ wt p δ a ((κ * m) • x) ^ 2
      rw [wt, mul_pow]
      --> ⊢ p (scr δ a ((κ * m) • x)) ^ 2 ≤ rho (((κ * m) • x) a) ^ 2 * p (scr δ a ((κ * m) • x)) ^ 2
      exact le_mul_of_one_le_left (sq_nonneg _) (one_le_pow₀ (one_le_rho _))
  --> x : Fin (n + 1) → Space;  hx : Function.Injective x
  --> ⊢ kinetic (fun x => m * q (cnt χ (κ * m) x / m)) x + ∑ a, kinetic (fun x => wt p δ a ((κ * m) • x)) x ≤ κ * m * (m * q (cnt χ (κ * m) x / m)) ^ 2 + ∑ a, pot1 Z a x * wt p δ a ((κ * m) • x) ^ 2
  · have k1 := sum_le_card_nsmul univ _ _ fun a _ => hC1 _ a _ x l0
    --> k1 : ∑ a, kinetic (fun x => wt p δ a ((κ * m) • x)) x ≤ #univ • (C1 * (κ * m) ^ 2)
    have k2 := hC2 _ Qs (fun t => by
      --> t : ℝ  ⊢ |deriv (fun t => m * q (t / m)) t| ≤ Lq
      have : HasDerivAt (fun t : ℝ => m * q (t / m)) (deriv q (t / m)) t :=
        (((qs.diff _).hasDerivAt.comp t ((hasDerivAt_id' t).div_const m)).const_mul m).congr_deriv
          (by field_simp)
      rw [this.deriv]; exact qL _) _ (κ * m) x
    --> k2 : kinetic (fun x => m * q (cnt χ (κ * m) x / m)) x ≤ C2 * ↑(n + 1) * (κ * m) ^ 2
    rw [nsmul_eq_mul, card_fin, hm] at k1
    --> k1 : ∑ a, kinetic (fun x => wt p δ a ((κ * m) • x)) x ≤ m * (C1 * (κ * m) ^ 2)
    rw [hm] at k2
    --> k2 : kinetic (fun x => m * q (cnt χ (κ * m) x / m)) x ≤ C2 * m * (κ * m) ^ 2
    have k3 := mul_le_mul_of_nonneg_left hκ.le (show 0 ≤ κ * m ^ 3 by positivity)
    --> k3 : κ * m ^ 3 * ((C1 + C2) * κ) ≤ κ * m ^ 3 * (ε ^ 2 / 4)
    have g1 : κ * m * (ε * m / 2) * ∑ a, p (scr δ a ((κ * m) • x)) ^ 2 ≤
        ∑ a, pot1 Z a x * wt p δ a ((κ * m) • x) ^ 2 := by
      rw [mul_sum]
      --> ⊢ ∑ i, κ * m * (ε * m / 2) * p (scr δ i ((κ * m) • x)) ^ 2 ≤ ∑ a, pot1 Z a x * wt p δ a ((κ * m) • x) ^ 2
      refine sum_le_sum fun a _ => ?_
      --> a : Fin (n + 1);  x✝ : a ∈ univ
      --> ⊢ κ * m * (ε * m / 2) * p (scr δ a ((κ * m) • x)) ^ 2 ≤ pot1 Z a x * wt p δ a ((κ * m) • x) ^ 2
      rcases le_total (scr δ a ((κ * m) • x)) (c - 14 * ε) with ha | ha
      --> ha : scr δ a ((κ * m) • x) ≤ c - 14 * ε
      · simp [wt, p0 _ ha]
      --> ha : c - 14 * ε ≤ scr δ a ((κ * m) • x)
      · refine (mul_le_mul_of_nonneg_right (screened_gain δ0 Z0 l0 (by positivity) hx (a := a)
          (by rw [hm]; linarith [mul_le_mul_of_nonneg_right ha m0.le])) (sq_nonneg _)).trans_eq ?_
        --> ⊢ rho ((κ * m) • x a) ^ 2 * pot1 Z a x * p (scr δ a ((κ * m) • x)) ^ 2 = pot1 Z a x * wt p δ a ((κ * m) • x) ^ 2
        rw [wt, Pi.smul_apply]; /-> ⊢ … = pot1 Z a x * (rho ((κ * m) • x a) * p (scr δ a ((κ * m) • x))) ^ 2 -/ ring
    have g0 : 0 ≤ κ * m * (ε * m / 2) := by positivity
    rcases alt x with h | h
    --> h : q (cnt χ (κ * m) x / m) = 1
    · have g2 := le_trans (by positivity : (0 : ℝ) ≤ _) g1
      --> g2 : 0 ≤ ∑ a, pot1 Z a x * wt p δ a ((κ * m) • x) ^ 2
      rw [h]
      --> ⊢ … ≤ κ * m * (m * 1) ^ 2 + …
      linarith [mul_le_mul_of_nonneg_left (show ε ^ 2 / 4 ≤ 1 by clear * - ε0 ε1; nlinarith)
        (show 0 ≤ κ * m ^ 3 by positivity)]
    --> h : ε * m / 2 ≤ ∑ a, p (scr δ a ((κ * m) • x)) ^ 2
    · linarith [mul_le_mul_of_nonneg_left h g0,
        mul_nonneg l0.le (sq_nonneg (m * q (cnt χ (κ * m) x / m)))]

end Ion
end

-- needs: Basic Screening
/-! ## Classical electrostatics: a fixed fraction of the electrons sees almost full screening -/
noncomputable section
namespace Ion
open Finset Filter Topology

lemma second_deriv_nonpos {g g' : ℝ → ℝ} {d : ℝ} (hm : IsLocalMax g 0)
    (h1 : ∀ᶠ t in 𝓝 0, HasDerivAt g (g' t) t) (h2 : HasDerivAt g' d 0) : d ≤ 0 := …  -- left out, as it's proved elsewhere

lemma dist_line_deriv {z : Space} {t : ℝ} {k : Fin 3} (h : ‖z + t • ee k‖ ≠ 0) :
    HasDerivAt (fun t : ℝ => ‖z + t • ee k‖) ((z k + t) / ‖z + t • ee k‖) t := by
  have := (norm_line_deriv z t k).sqrt (pow_ne_zero 2 h)
  --> this : HasDerivAt (fun y => √(‖z + y • ee k‖ ^ 2)) (2 * (z.ofLp k + t) / (2 * √(‖z + t • ee k‖ ^ 2))) t
  have e : ∀ v : Space, √(‖v‖ ^ 2) = ‖v‖ := fun v => Real.sqrt_sq (norm_nonneg v)
  simpa only [e, mul_div_mul_left _ _ (two_ne_zero' ℝ)] using this

variable {ι : Type}

/-- `1 / r` is harmonic. -/
lemma no_local_max (T : Finset ι) (w : ι → ℝ) (y : ι → Space) {η : ℝ} (hη : 0 < η) {z : Space}
    (hz : ∀ b ∈ T, ‖z - y b‖ ≠ 0) :
    ¬IsLocalMax (fun z => ∑ b ∈ T, w b / ‖z - y b‖ + η * ‖z‖ ^ 2) z := by
  intro hm
  --> hm : IsLocalMax (fun z => ∑ b ∈ T, w b / ‖z - y b‖ + η * ‖z‖ ^ 2) z  ⊢ False
  have key : ∀ k : Fin 3,
      ∑ b ∈ T, w b * (3 * (z - y b) k ^ 2 - ‖z - y b‖ ^ 2) / ‖z - y b‖ ^ 5 + η * 2 ≤ 0 := by
    intro k
    --> k : Fin 3
    have h0 := IsLocalMax.comp_continuous (g := fun t : ℝ => z + t • ee k) (b := 0)
      (by rw [zero_smul, add_zero]; exact hm) (by fun_prop)
    --> h0 : IsLocalMax ((fun z => ∑ b ∈ T, w b / ‖z - y b‖ + η * ‖z‖ ^ 2) ∘ fun t => z + t • ee k) 0
    simp only [Function.comp_def, add_sub_right_comm] at h0
    --> h0 : IsLocalMax (fun x => ∑ x_1 ∈ T, w x_1 / ‖z - y x_1 + x • ee k‖ + η * ‖z + x • ee k‖ ^ 2) 0
    refine second_deriv_nonpos h0 (g' := fun t =>
      ∑ b ∈ T, -w b * ((z - y b) k + t) / ‖z - y b + t • ee k‖ ^ 3 + η * (2 * (z k + t))) ?_ ?_
    --> ⊢ ∀ᶠ (t : ℝ) in 𝓝 0, HasDerivAt (fun x => ∑ x_1 ∈ T, w x_1 / ‖z - y x_1 + x • ee k‖ + η * ‖z + x • ee k‖ ^ 2) (∑ b ∈ T, -w b * ((z - y b).ofLp k + t) / ‖z - y b + t • ee k‖ ^ 3 + η * (2 * (z.ofLp k + t))) t
    · have : ∀ᶠ t : ℝ in 𝓝 0, ∀ b ∈ T, ‖z - y b + t • ee k‖ ≠ 0 :=
        (eventually_all_finset T).2 fun b hb =>
          ContinuousAt.eventually_ne (by fun_prop) (by simpa using hz b hb)
      filter_upwards [this] with t ht
      --> t : ℝ;  ht : ∀ b ∈ T, ‖z - y b + t • ee k‖ ≠ 0
      refine (HasDerivAt.fun_sum fun b hb => ?_).fun_add ((norm_line_deriv z t k).const_mul η)
      --> b : ι;  hb : b ∈ T
      --> ⊢ HasDerivAt (fun x => w b / ‖z - y b + x • ee k‖) (-w b * ((z - y b).ofLp k + t) / ‖z - y b + t • ee k‖ ^ 3) t
      have := ht b hb
      --> this : ‖z - y b + t • ee k‖ ≠ 0
      refine ((hasDerivAt_const t (w b)).div (dist_line_deriv this) this).congr_deriv ?_
      --> ⊢ (0 * ‖z - y b + t • ee k‖ - w b * (((z - y b).ofLp k + t) / ‖z - y b + t • ee k‖)) / ‖z - y b + t • ee k‖ ^ 2 = -w b * ((z - y b).ofLp k + t) / ‖z - y b + t • ee k‖ ^ 3
      field_simp; /-> ⊢ 0 * ‖z - y b + t • ee k‖ ^ 2 - w b * ((z - y b).ofLp k + t) = -(w b * ((z - y b).ofLp k + t)) -/ ring
    --> ⊢ HasDerivAt (fun t => ∑ b ∈ T, -w b * ((z - y b).ofLp k + t) / ‖z - y b + t • ee k‖ ^ 3 + η * (2 * (z.ofLp k + t))) (… + η * 2) 0
    · refine (HasDerivAt.fun_sum fun b hb => ?_).fun_add
        (((((hasDerivAt_id' (0 : ℝ)).const_add (z k)).const_mul 2).const_mul η).congr_deriv (by ring))
      --> b : ι;  hb : b ∈ T  ⊢ HasDerivAt (fun t => …) (… / ‖z - y b‖ ^ 5) 0
      have := hz b hb
      --> this : ‖z - y b‖ ≠ 0
      have h' : ‖z - y b + (0 : ℝ) • ee k‖ ≠ 0 := by simpa using this
      refine ((((hasDerivAt_id' (0 : ℝ)).const_add _).const_mul _).div
        ((dist_line_deriv h').fun_pow 3) (pow_ne_zero 3 h')).congr_deriv ?_
      --> ⊢ (-w b * 1 * ‖z - y b + 0 • ee k‖ ^ 3 - -w b * ((z - y b).ofLp k + 0) * (↑3 * ‖z - y b + 0 • ee k‖ ^ (3 - 1) * (((z - y b).ofLp k + 0) / ‖z - y b + 0 • ee k‖))) / (‖z - y b + 0 • ee k‖ ^ 3) ^ 2 = … / ‖z - y b‖ ^ 5
      simp only [zero_smul, add_zero, Nat.cast_ofNat, Nat.add_one_sub_one]
      --> ⊢ (-w b * 1 * ‖z - y b‖ ^ 3 - -w b * (z - y b).ofLp k * (3 * ‖z - y b‖ ^ 2 * ((z - y b).ofLp k / ‖z - y b‖))) / (‖z - y b‖ ^ 3) ^ 2 = …
      field_simp; /-> ⊢ w b * (-‖z - y b‖ ^ 2 - -((z - y b).ofLp k ^ 2 * 3)) = w b * ((z - y b).ofLp k ^ 2 * 3 - ‖z - y b‖ ^ 2) -/ ring
  have := sum_nonpos fun k (_ : k ∈ univ) => key k
  --> this : ∑ i, (∑ b ∈ T, w b * (3 * (z - y b).ofLp i ^ 2 - ‖z - y b‖ ^ 2) / ‖z - y b‖ ^ 5 + η * 2) ≤ 0
  rw [sum_add_distrib, sum_comm, sum_eq_zero fun b _ => ?_] at this
  --> this : 0 + ∑ x, η * 2 ≤ 0
  · simp at this; /-> this : 3 * (η * 2) ≤ 0 -/ linarith
  --> this : ∑ y_1 ∈ T, ∑ x, w y_1 * (3 * (z - y y_1).ofLp x ^ 2 - ‖z - y y_1‖ ^ 2) / ‖z - y y_1‖ ^ 5 + ∑ x, η * 2 ≤ 0
  --> b : ι;  x✝ : b ∈ T  ⊢ ∑ x, w b * (3 * (z - y b).ofLp x ^ 2 - ‖z - y b‖ ^ 2) / ‖z - y b‖ ^ 5 = 0
  · rw [Fin.sum_univ_three, norm_sq3]; /-> ⊢ w b * (3 * (z - y b).ofLp 0 ^ 2 - ((z - y b).ofLp 0 ^ 2 + (z - y b).ofLp 1 ^ 2 + (z - y b).ofLp 2 ^ 2)) / ‖z - y b‖ ^ 5 + w b * (3 * (z - y b).ofLp 1 ^ 2 - ((z - y b).ofLp 0 ^ 2 + (z - y b).ofLp 1 ^ 2 + (z - y b).ofLp 2 ^ 2)) / ‖z - y b‖ ^ 5 + w b * (3 * (z - y b).ofLp 2 ^ 2 - ((z - y b).ofLp 0 ^ 2 + (z - y b).ofLp 1 ^ 2 + (z - y b).ofLp 2 ^ 2)) / ‖z - y b‖ ^ 5 = 0 -/ ring

/-- The maximum principle outside small balls, after a Kelvin transformation. -/
lemma max_principle {T : Finset ι} (hT : T.Nonempty) {y : ι → Space} (hy : ∀ b ∈ T, 0 < ‖y b‖)
    {δ : ℝ} (h0 : 0 < δ) (h1 : δ ≤ 1) : ∃ z, (∀ b ∈ T, δ * ‖y b‖ ≤ ‖z - y b‖) ∧
      #T - 1 / 2 ≤ ∑ b ∈ T, ‖y b‖ / ‖z - y b‖ ∧ ∃ a ∈ T, ‖z - y a‖ ≤ δ * ‖y a‖ := by
  have lim : Tendsto (fun z => ∑ b ∈ T, ‖y b‖ / ‖z - y b‖) (Bornology.cobounded Space)
      (𝓝 (∑ b ∈ T, 0)) := tendsto_finsetSum _ fun b _ => tendsto_const_nhds.div_atTop
        (by simpa only [dist_eq_norm] using Metric.tendsto_dist_right_cobounded_atTop (y b))
  obtain ⟨R, R0, hR⟩ : ∃ R > 0, ∀ z, R ≤ ‖z‖ → ∑ b ∈ T, ‖y b‖ / ‖z - y b‖ < 1 / 2 := by
    obtain ⟨R, -, hR⟩ := hasBasis_cobounded_norm.eventually_iff.1
      (lim.eventually_lt_const (u := 1 / 2) (by simp))
    --> R : ℝ;  hR : ∀ ⦃x : Space⦄, x ∈ {x | R ≤ ‖x‖} → ∑ b ∈ T, ‖y b‖ / ‖x - y b‖ < 1 / 2
    exact ⟨max R 1, by positivity, fun z hz => hR (le_of_max_le_left hz)⟩
  let D : Set Space := Metric.closedBall 0 R ∩ {z | ∀ b ∈ T, δ * ‖y b‖ ≤ ‖z - y b‖}
  have hD : IsCompact D := (isCompact_closedBall 0 R).inter_right (by
    --> ⊢ IsClosed {z | ∀ b ∈ T, δ * ‖y b‖ ≤ ‖z - y b‖}
    simp only [Set.ofPred_forall]
    --> ⊢ IsClosed (⋂ i ∈ T, {x | δ * ‖y i‖ ≤ ‖x - y i‖})
    exact isClosed_iInter fun b => isClosed_iInter fun _ => isClosed_le (by fun_prop) (by fun_prop))
  have D0 : 0 ∈ D := ⟨by simp [R0.le], fun b hb => by
    --> b : ι;  hb : b ∈ T  ⊢ δ * ‖y b‖ ≤ ‖0 - y b‖
    simpa using mul_le_of_le_one_left (norm_nonneg (y b)) h1⟩
  have hne : ∀ z ∈ D, ∀ b ∈ T, ‖z - y b‖ ≠ 0 := fun z hz b hb =>
    ((mul_pos h0 (hy b hb)).trans_le (hz.2 b hb)).ne'
  obtain ⟨z, hz, hm⟩ := hD.exists_isMaxOn ⟨0, D0⟩
    (f := fun z => ∑ b ∈ T, ‖y b‖ / ‖z - y b‖ + 1 / (2 * R ^ 2) * ‖z‖ ^ 2)
    ((continuousOn_finsetSum _ fun b hb =>
      continuousOn_const.div (by fun_prop) fun z hz => hne z hz b hb).add (by fun_prop))
  --> z : Space;  hz : z ∈ D
  --> hm : IsMaxOn (fun z => ∑ b ∈ T, ‖y b‖ / ‖z - y b‖ + 1 / (2 * R ^ 2) * ‖z‖ ^ 2) D z
  have big : #T - 1 / 2 ≤ ∑ b ∈ T, ‖y b‖ / ‖z - y b‖ := by
    have e1 := isMaxOn_iff.1 hm 0 D0
    --> e1 : ∑ b ∈ T, ‖y b‖ / ‖0 - y b‖ + 1 / (2 * R ^ 2) * ‖0‖ ^ 2 ≤ ∑ b ∈ T, ‖y b‖ / ‖z - y b‖ + 1 / (2 * R ^ 2) * ‖z‖ ^ 2
    have e2 : ∑ b ∈ T, ‖y b‖ / ‖0 - y b‖ = #T := by
      rw [cast_card]; /-> ⊢ ∑ b ∈ T, ‖y b‖ / ‖0 - y b‖ = ∑ x ∈ T, 1 -/ exact sum_congr rfl fun b hb => by rw [zero_sub, norm_neg, div_self (hy b hb).ne']
    have e3 : 1 / (2 * R ^ 2) * ‖z‖ ^ 2 ≤ 1 / 2 := calc
      _ ≤ 1 / (2 * R ^ 2) * R ^ 2 := by gcongr; /-> ⊢ ‖z‖ ≤ R -/ simpa using hz.1
      _ = _ := by field_simp
    rw [e2, norm_zero] at e1; /-> e1 : ↑(#T) + 1 / (2 * R ^ 2) * 0 ^ 2 ≤ ∑ b ∈ T, ‖y b‖ / ‖z - y b‖ + 1 / (2 * R ^ 2) * ‖z‖ ^ 2 -/ linarith
  refine ⟨z, hz.2, big, ?_⟩
  --> ⊢ ∃ a ∈ T, ‖z - y a‖ ≤ δ * ‖y a‖
  by_contra! hc
  --> hc : ∀ a ∈ T, δ * ‖y a‖ < ‖z - y a‖  ⊢ False
  have T1 : (1 : ℝ) ≤ #T := by exact_mod_cast hT.card_pos
  refine no_local_max T _ y (by positivity) (hne z hz) (hm.isLocalMax (inter_mem ?_ ?_))
  --> ⊢ Metric.closedBall 0 R ∈ 𝓝 z
  · exact Metric.closedBall_mem_nhds_of_mem (mem_ball_zero_iff.2
      (not_le.1 fun h => by linarith [hR z h]))
  --> ⊢ {z | ∀ b ∈ T, δ * ‖y b‖ ≤ ‖z - y b‖} ∈ 𝓝 z
  · exact (eventually_all_finset T).2 fun b hb =>
      Tendsto.eventually_const_le (hc b hb) (Continuous.tendsto (by fun_prop) z)

lemma exists_screened {T : Finset ι} (hT : T.Nonempty) {x : ι → Space} (hx : ∀ b ∈ T, x b ≠ 0)
    {δ : ℝ} (h0 : 0 < δ) : ∃ a ∈ T,
      #T - 1 / 2 ≤ (1 + δ) * ∑ b ∈ T, (9 * soft δ (x a) (x b) - 8 * soft (2 * δ) (x a) (x b)) := by
  obtain ⟨y, hy, hd⟩ : ∃ y : ι → Space, (∀ b ∈ T, 0 < ‖y b‖) ∧
      ∀ a ∈ T, ∀ b ∈ T, ‖y a - y b‖ = ‖x a - x b‖ / ‖x a‖ * ‖y b‖ := by
    refine ⟨fun b => (1 / ‖x b‖) ^ 2 • x b, fun b hb => by simp [hx b hb], fun a ha b hb => ?_⟩
    --> a : ι;  ha : a ∈ T;  b : ι;  hb : b ∈ T
    --> ⊢ ‖(fun b => (1 / ‖x b‖) ^ 2 • x b) a - (fun b => (1 / ‖x b‖) ^ 2 • x b) b‖ = ‖x a - x b‖ / ‖x a‖ * ‖(fun b => (1 / ‖x b‖) ^ 2 • x b) b‖
    have := norm_pos_iff.2 (hx b hb)
    --> this : 0 < ‖x b‖
    rw [← dist_eq_norm, dist_div_norm_sq_smul (hx a ha) (hx b hb), dist_eq_norm,
      norm_smul_of_nonneg (sq_nonneg _)]
    --> ⊢ 1 ^ 2 / (‖x a‖ * ‖x b‖) * ‖x a - x b‖ = ‖x a - x b‖ / ‖x a‖ * ((1 / ‖x b‖) ^ 2 * ‖x b‖)
    field_simp
  obtain ⟨z, z1, z2, a, ha, z3⟩ := max_principle hT hy (δ := δ / (1 + δ)) (by positivity)
    (div_le_one_of_le₀ (by linarith) (by positivity))
  --> z : Space;  z1 : ∀ b ∈ T, δ / (1 + δ) * ‖y b‖ ≤ ‖z - y b‖
  --> z2 : ↑(#T) - 1 / 2 ≤ ∑ b ∈ T, ‖y b‖ / ‖z - y b‖;  a : ι;  ha : a ∈ T
  --> z3 : ‖z - y a‖ ≤ δ / (1 + δ) * ‖y a‖
  refine ⟨a, ha, z2.trans ?_⟩
  --> ⊢ ∑ b ∈ T, ‖y b‖ / ‖z - y b‖ ≤ (1 + δ) * ∑ b ∈ T, (9 * soft δ (x a) (x b) - 8 * soft (2 * δ) (x a) (x b))
  rw [mul_sum]
  --> ⊢ ∑ b ∈ T, ‖y b‖ / ‖z - y b‖ ≤ ∑ i ∈ T, (1 + δ) * (9 * soft δ (x a) (x i) - 8 * soft (2 * δ) (x a) (x i))
  refine sum_le_sum fun b hb => ?_
  --> b : ι;  hb : b ∈ T
  --> ⊢ ‖y b‖ / ‖z - y b‖ ≤ (1 + δ) * (9 * soft δ (x a) (x b) - 8 * soft (2 * δ) (x a) (x b))
  have e1 := z1 b hb
  --> e1 : δ / (1 + δ) * ‖y b‖ ≤ ‖z - y b‖
  have e2 := hd a ha b hb
  --> e2 : ‖y a - y b‖ = ‖x a - x b‖ / ‖x a‖ * ‖y b‖
  have e3 := hy b hb
  --> e3 : 0 < ‖y b‖
  have t0 : 0 ≤ ‖x a - x b‖ / ‖x a‖ := by positivity
  unfold soft
  --> ⊢ ‖y b‖ / ‖z - y b‖ ≤ (1 + δ) * (9 * (1 / (‖x a - x b‖ / ‖x a‖ + δ)) - 8 * (1 / (‖x a - x b‖ / ‖x a‖ + 2 * δ)))
  generalize ‖x a - x b‖ / ‖x a‖ = t at *
  --> t : ℝ;  e2 : ‖y a - y b‖ = t * ‖y b‖;  t0 : 0 ≤ t
  --> ⊢ ‖y b‖ / ‖z - y b‖ ≤ (1 + δ) * (9 * (1 / (t + δ)) - 8 * (1 / (t + 2 * δ)))
  have e4 : 0 < ‖z - y b‖ := lt_of_lt_of_le (by positivity) e1
  rw [div_mul_eq_mul_div, div_le_iff₀ (by positivity)] at e1
  --> e1 : δ * ‖y b‖ ≤ ‖z - y b‖ * (1 + δ)
  rw [div_mul_eq_mul_div, le_div_iff₀ (by positivity)] at z3
  --> z3 : ‖z - y a‖ * (1 + δ) ≤ δ * ‖y a‖
  have e5 : (t - δ) * ‖y b‖ ≤ ‖z - y b‖ * (1 + δ) := by
    have f1 := norm_sub_le_norm_sub_add_norm_sub (y a) z (y b)
    --> f1 : ‖y a - y b‖ ≤ ‖y a - z‖ + ‖z - y b‖
    have f2 := norm_sub_norm_le (y a) (y b)
    --> f2 : ‖y a‖ - ‖y b‖ ≤ ‖y a - y b‖
    rw [e2] at f1 f2
    --> f1 : t * ‖y b‖ ≤ ‖y a - z‖ + ‖z - y b‖;  f2 : ‖y a‖ - ‖y b‖ ≤ t * ‖y b‖
    rw [norm_sub_rev] at f1
    --> f1 : t * ‖y b‖ ≤ ‖z - y a‖ + ‖z - y b‖
    nlinarith [mul_le_mul_of_nonneg_left f1 h0.le, mul_le_mul_of_nonneg_left f2 h0.le]
  rw [show (1 + δ) * (9 * (1 / (t + δ)) - 8 * (1 / (t + 2 * δ))) =
    (1 + δ) * (t + 10 * δ) / ((t + δ) * (t + 2 * δ)) by field_simp; /-> ⊢ 9 * (t + δ * 2) - (t + δ) * 8 = t + δ * 10 -/ ring,
    div_le_div_iff₀ e4 (by positivity)]
  --> ⊢ ‖y b‖ * ((t + δ) * (t + 2 * δ)) ≤ (1 + δ) * (t + 10 * δ) * ‖z - y b‖
  have p : 0 ≤ t + 10 * δ := by positivity
  rcases le_total t (2 * δ) with h | h
  --> h : t ≤ 2 * δ
  · linarith [mul_le_mul_of_nonneg_left e1 p,
      mul_le_mul_of_nonneg_left h (show 0 ≤ ‖y b‖ * (t + 4 * δ) by positivity)]
  --> h : 2 * δ ≤ t
  · linarith [mul_le_mul_of_nonneg_left e5 p,
      mul_le_mul_of_nonneg_left h (show 0 ≤ ‖y b‖ * δ by positivity)]

theorem screening_one : Screening 1 := by
  intro ε h0 h1
  --> ε : ℝ;  h0 : 0 < ε;  h1 : ε ≤ 1 / 20
  --> ⊢ ∃ δ > 0, ∀ (ι : Type) (S : Finset ι) (x : ι → Space) (n : ℝ), 1 ≤ ε * n → ↑(#S) ≤ n → (∀ a ∈ S, x a ≠ 0) → (∀ a ∈ S, ∑ b ∈ S, soft δ (x a) (x b) ≤ (1 - 12 * ε) * n) → ↑(#S) ≤ (1 - ε) * n
  obtain ⟨J, hJ⟩ := exists_nat_gt (1 / ε ^ 2)
  --> J : ℕ;  hJ : 1 / ε ^ 2 < ↑J
  rw [div_lt_iff₀ (by positivity)] at hJ
  --> hJ : 1 < ↑J * ε ^ 2
  refine ⟨ε / 2 ^ J, by positivity, fun ι S x n hn hS hx hU => ?_⟩
  --> ι : Type;  S : Finset ι;  x : ι → Space;  n : ℝ;  hn : 1 ≤ ε * n;  hS : ↑(#S) ≤ n
  --> hx : ∀ a ∈ S, x a ≠ 0;  hU : ∀ a ∈ S, ∑ b ∈ S, soft (ε / 2 ^ J) (x a) (x b) ≤ (1 - 12 * ε) * n
  have n0 : 0 < n := pos_of_mul_pos_right (by linarith) h0.le
  obtain ⟨U, eU⟩ : ∃ U : ℝ → ι → ℝ, ∀ d a, U d a = ∑ b ∈ S, soft d (x a) (x b) :=
    ⟨_, fun _ _ => rfl⟩
  -- Some dyadic scale holds little of the energy.
  obtain ⟨d, d1, d2, hd⟩ : ∃ d, ε / 2 ^ J ≤ d ∧ d ≤ ε ∧
      ∑ a ∈ S, (U d a - U (2 * d) a) ≤ (ε * n) ^ 2 := by
    by_contra! hc
    --> hc : ∀ (d : ℝ), ε / 2 ^ J ≤ d → d ≤ ε → (ε * n) ^ 2 < ∑ a ∈ S, (U d a - U (2 * d) a)  ⊢ False
    have key : ∀ j ≤ J, j * (ε * n) ^ 2 ≤ ∑ a ∈ S, U (ε / 2 ^ j) a := by
      intro j hj
      --> j : ℕ;  hj : j ≤ J
      induction j with
      --> hj : 0 ≤ J  ⊢ ↑0 * (ε * n) ^ 2 ≤ ∑ a ∈ S, U (ε / 2 ^ 0) a
      | zero => simp only [Nat.cast_zero, zero_mul, eU, soft]; /-> ⊢ 0 ≤ ∑ a ∈ S, ∑ b ∈ S, 1 / (‖x a - x b‖ / ‖x a‖ + ε / 2 ^ 0) -/ positivity
      | succ j ih =>
        --> ih : j ≤ J → ↑j * (ε * n) ^ 2 ≤ ∑ a ∈ S, U (ε / 2 ^ j) a;  hj : j + 1 ≤ J
        --> ⊢ ↑(j + 1) * (ε * n) ^ 2 ≤ ∑ a ∈ S, U (ε / 2 ^ (j + 1)) a
        have := hc (ε / 2 ^ (j + 1)) (by gcongr; /-> ⊢ 1 ≤ 2 -/ norm_num)
          (div_le_self h0.le (one_le_pow₀ one_le_two))
        --> this : (ε * n) ^ 2 < ∑ a ∈ S, (U (ε / 2 ^ (j + 1)) a - U (2 * (ε / 2 ^ (j + 1))) a)
        rw [show 2 * (ε / 2 ^ (j + 1)) = ε / 2 ^ j by ring, sum_sub_distrib] at this
        --> this : (ε * n) ^ 2 < ∑ x ∈ S, U (ε / 2 ^ (j + 1)) x - ∑ x ∈ S, U (ε / 2 ^ j) x
        push_cast; /-> ⊢ (↑j + 1) * (ε * n) ^ 2 ≤ ∑ a ∈ S, U (ε / 2 ^ (j + 1)) a -/ linarith [ih (by omega)]
    have := (key J le_rfl).trans (sum_le_card_nsmul _ _ n fun a ha => by
      --> a : ι;  ha : a ∈ S  ⊢ U (ε / 2 ^ J) a ≤ n
      rw [eU]; /-> ⊢ ∑ b ∈ S, soft (ε / 2 ^ J) (x a) (x b) ≤ n -/ linarith [hU a ha])
    --> this : ↑J * (ε * n) ^ 2 ≤ #S • n
    rw [nsmul_eq_mul] at this
    --> this : ↑J * (ε * n) ^ 2 ≤ ↑(#S) * n
    linarith [mul_le_mul_of_nonneg_right hS n0.le, mul_lt_mul_of_pos_right hJ (pow_pos n0 2)]
  have d0 : 0 < d := lt_of_lt_of_le (by positivity) d1
  -- Discard the few electrons for which it doesn't.
  have few : #(S.filter fun a => ¬U d a - U (2 * d) a ≤ ε * n) ≤ ε * n := by
    refine le_of_mul_le_mul_right ?_ (mul_pos h0 n0)
    --> ⊢ ↑(#({a ∈ S | ¬U d a - U (2 * d) a ≤ ε * n})) * (ε * n) ≤ ε * n * (ε * n)
    rw [← pow_two, ← nsmul_eq_mul]
    --> ⊢ #({a ∈ S | ¬U d a - U (2 * d) a ≤ ε * n}) • (ε * n) ≤ (ε * n) ^ 2
    refine le_trans (card_nsmul_le_sum _ (fun a => U d a - U (2 * d) a) _ fun a ha =>
      (not_le.1 (mem_filter.1 ha).2).le) (le_trans ?_ hd)
    --> ⊢ ∑ a ∈ S with ¬U d a - U (2 * d) a ≤ ε * n, (U d a - U (2 * d) a) ≤ ∑ a ∈ S, (U d a - U (2 * d) a)
    refine sum_le_sum_of_subset_of_nonneg (filter_subset _ _) fun a _ _ => ?_
    --> a : ι;  x✝¹ : a ∈ S;  x✝ : a ∉ {a ∈ S | ¬U d a - U (2 * d) a ≤ ε * n}  ⊢ 0 ≤ U d a - U (2 * d) a
    rw [sub_nonneg, eU, eU]; /-> ⊢ ∑ b ∈ S, soft (2 * d) (x a) (x b) ≤ ∑ b ∈ S, soft d (x a) (x b) -/ exact sum_le_sum fun b _ => soft_mono d0 _ _
  have split := congrArg (Nat.cast (R := ℝ))
    (card_filter_add_card_filter_not (s := S) fun a => U d a - U (2 * d) a ≤ ε * n)
  --> split : ↑(#({a ∈ S | U d a - U (2 * d) a ≤ ε * n}) + #({a ∈ S | ¬U d a - U (2 * d) a ≤ ε * n})) = ↑(#S)
  rw [Nat.cast_add] at split
  --> split : ↑(#({a ∈ S | U d a - U (2 * d) a ≤ ε * n})) + ↑(#({a ∈ S | ¬U d a - U (2 * d) a ≤ ε * n})) = ↑(#S)
  set T := S.filter fun a => U d a - U (2 * d) a ≤ ε * n
  by_contra! hc
  --> hc : (1 - ε) * n < ↑(#S)  ⊢ False
  have hT : T.Nonempty := card_pos.1 (Nat.cast_pos (α := ℝ) |>.1 (by nlinarith))
  obtain ⟨a, ha, e⟩ := exists_screened hT (fun b hb => hx b (mem_filter.1 hb).1) d0
  --> a : ι;  ha : a ∈ T
  --> e : ↑(#T) - 1 / 2 ≤ (1 + d) * ∑ b ∈ T, (9 * soft d (x a) (x b) - 8 * soft (2 * d) (x a) (x b))
  obtain ⟨a1, a2⟩ := mem_filter.1 ha
  --> a1 : a ∈ S;  a2 : U d a - U (2 * d) a ≤ ε * n
  have e1 : U d a ≤ (1 - 12 * ε) * n := by
    refine le_trans ?_ (hU a a1)
    --> ⊢ U d a ≤ ∑ b ∈ S, soft (ε / 2 ^ J) (x a) (x b)
    rw [eU]; unfold soft; /-> ⊢ ∑ b ∈ S, 1 / (‖x a - x b‖ / ‖x a‖ + d) ≤ ∑ b ∈ S, 1 / (‖x a - x b‖ / ‖x a‖ + ε / 2 ^ J) -/ gcongr
  have e2 : ∑ b ∈ T, (9 * soft d (x a) (x b) - 8 * soft (2 * d) (x a) (x b)) ≤ (1 - 4 * ε) * n := by
    refine (sum_le_sum_of_subset_of_nonneg (filter_subset _ _) fun b _ _ => ?_).trans ?_
    --> b : ι;  x✝¹ : b ∈ S;  x✝ : b ∉ {a ∈ S | U d a - U (2 * d) a ≤ ε * n}
    --> ⊢ 0 ≤ 9 * soft d (x a) (x b) - 8 * soft (2 * d) (x a) (x b)
    · linarith [soft_mono d0 (x a) (x b), soft_pos d0 (x a) (x b)]
    --> ⊢ ∑ i ∈ S, (9 * soft d (x a) (x i) - 8 * soft (2 * d) (x a) (x i)) ≤ (1 - 4 * ε) * n
    · simp only [sum_sub_distrib, ← mul_sum, ← eU]; /-> ⊢ 9 * U d a - 8 * U (2 * d) a ≤ (1 - 4 * ε) * n -/ linarith
  linarith [mul_le_mul_of_nonneg_left e2 (show 0 ≤ 1 + d by positivity),
    mul_le_mul_of_nonneg_left d2 n0.le, mul_pos d0 (mul_pos h0 n0)]

end Ion
end

-- needs: Pauli
/-! ## Zhislin's theorem -/
noncomputable section
namespace Ion
open Finset Filter Topology

variable {n : ℕ} {Z E : ℝ}

/-- Many disjoint shells around the nucleus. -/
lemma exists_shells {r : ℝ} (r0 : 0 < r) (r1 : r ≤ 3) : ∃ χ : Space → ℝ, Test χ ∧ (∀ y, 0 ≤ χ y) ∧
    (∀ y, r ≤ ‖y‖ → ‖y‖ ≤ 3 → χ y = 1) ∧
    ∀ (J : ℕ) (l : ℝ) y, ∑ j ∈ range J, χ ((l * (r / 4) ^ (j + 1)) • y) ≤ 1 := by
  obtain ⟨β, T, b0, b1, b2, b3⟩ := exists_bump 0 (r := 3) (R := 4) (by norm_num) (by norm_num)
  --> β : Space → ℝ;  T : Test β;  b0 : ∀ (y : Space), 0 ≤ β y;  b1 : ∀ (y : Space), β y ≤ 1
  --> b2 : ∀ (y : Space), ‖y - 0‖ ≤ 3 → β y = 1;  b3 : ∀ (y : Space), 4 ≤ ‖y - 0‖ → β y = 0
  simp only [sub_zero] at b2 b3
  --> b2 : ∀ (y : Space), ‖y‖ ≤ 3 → β y = 1;  b3 : ∀ (y : Space), 4 ≤ ‖y‖ → β y = 0
  have b4 : ∀ y, r ≤ ‖y‖ → β ((4 / r) • y) = 0 := fun y hy => b3 _ (by
    --> y : Space;  hy : r ≤ ‖y‖  ⊢ 4 ≤ ‖(4 / r) • y‖
    rw [norm_smul_of_nonneg (by positivity), div_mul_eq_mul_div, le_div_iff₀ r0]; /-> ⊢ 4 * r ≤ 4 * ‖y‖ -/ linarith)
  have T' : Test fun y : Space => β ((4 / r) • y) :=
    ⟨T.sm.comp (by fun_prop), T.supp.comp_smul (by positivity)⟩
  refine ⟨fun y => β y - β ((4 / r) • y), ⟨T.sm.sub T'.sm, T.supp.sub T'.supp⟩, fun y => ?_,
    fun y h1 h2 => by simp [b2 y h2, b4 y h1], fun J l y => ?_⟩
  --> y : Space  ⊢ 0 ≤ (fun y => β y - β ((4 / r) • y)) y
  · rcases le_total r ‖y‖ with h | h
    --> h : r ≤ ‖y‖
    · simp [b4 y h, b0]
    --> h : ‖y‖ ≤ r
    · simp [b2 y (h.trans r1), b1]
  --> J : ℕ;  l : ℝ;  y : Space
  --> ⊢ ∑ j ∈ range J, (fun y => β y - β ((4 / r) • y)) ((l * (r / 4) ^ (j + 1)) • y) ≤ 1
  · have : ∀ j, 4 / r * (l * (r / 4) ^ (j + 1)) = l * (r / 4) ^ j := fun j => by
      --> j : ℕ  ⊢ 4 / r * (l * (r / 4) ^ (j + 1)) = l * (r / 4) ^ j
      rw [pow_succ]; /-> ⊢ 4 / r * (l * ((r / 4) ^ j * (r / 4))) = l * (r / 4) ^ j -/ field_simp
    simp only [smul_smul, this]
    --> ⊢ ∑ x ∈ range J, (β ((l * (r / 4) ^ (x + 1)) • y) - β ((l * (r / 4) ^ x) • y)) ≤ 1
    rw [sum_range_sub fun j => β ((l * (r / 4) ^ j) • y)]
    --> ⊢ β ((l * (r / 4) ^ J) • y) - β ((l * (r / 4) ^ 0) • y) ≤ 1
    exact (sub_le_self _ (b0 _)).trans (b1 _)

/-- Cut away the part of a state that has electrons in a given region. -/
lemma cut_state {χ : Space → ℝ} (hχ : Test χ) (χ0 : ∀ y, 0 ≤ χ y) (H : AllLow n Z E) :
    ∃ C ≥ 0, ∀ (l : ℝ) (S : Finset (Fin n)) ψ, Test ψ → AntiOn S ψ → AntiOn Sᶜ ψ →
      ∃ φ, Test φ ∧ AntiOn S φ ∧ AntiOn Sᶜ φ ∧ (∀ x, 1 ≤ cnt χ l x → φ x = 0) ∧
        Q Z E φ ≤ Q Z E ψ + C * l ^ 2 * (∫ x, ψ x ^ 2) ∧
        ∫ x, ψ x ^ 2 ≤ (∫ x, φ x ^ 2) + 2 * ∫ x, cnt χ l x * ψ x ^ 2 := by
  obtain ⟨p, L, ps, pL, -, p0, p1⟩ := exists_step (a := 1 / 2) (b := 1) (by norm_num)
  --> p : ℝ → ℝ;  L : ℝ;  ps : Sm p;  pL : ∀ (t : ℝ), |deriv p t| ≤ L;  p0 : ∀ t ≤ 1 / 2, p t = 0
  --> p1 : ∀ (t : ℝ), 1 ≤ t → p t = 1
  obtain ⟨C, C0, hC⟩ := kinetic_cnt hχ (|Real.pi / 2| * L)
  --> C : ℝ;  C0 : 0 ≤ C
  --> hC : ∀ (p : ℝ → ℝ), Sm p → (∀ (t : ℝ), |deriv p t| ≤ |Real.pi / 2| * L) → ∀ (n : ℕ) (l : ℝ) (x : Conf n), kinetic (fun x => p (cnt χ l x)) x ≤ C * ↑n * l ^ 2
  refine ⟨2 * C * n, by positivity, fun l S ψ h h1 h2 => ?_⟩
  --> l : ℝ;  S : Finset (Fin n);  ψ : Conf n → ℝ;  h : Test ψ;  h1 : AntiOn S ψ;  h2 : AntiOn Sᶜ ψ
  --> ⊢ ∃ φ, Test φ ∧ AntiOn S φ ∧ AntiOn Sᶜ φ ∧ … ∧ Q Z E φ ≤ Q Z E ψ + 2 * C * ↑n * l ^ 2 * ∫ (x : Conf n), ψ x ^ 2 ∧ …
  let P : Bool → ℝ → ℝ := fun b t => (bif b then Real.cos else Real.sin) (Real.pi / 2 * p t)
  have Ps : ∀ b, Sm (P b) := by
    rintro (_ | _); /-> ⊢ Sm (P false) -/ exacts [(contDiff_const.mul ps).sin, (contDiff_const.mul ps).cos]
  have PL : ∀ b t, |deriv (P b) t| ≤ |Real.pi / 2| * L := by
    intro b t
    --> b : Bool;  t : ℝ
    have := (ps.diff t).hasDerivAt.const_mul (Real.pi / 2)
    --> this : HasDerivAt (fun y => Real.pi / 2 * p y) (Real.pi / 2 * deriv p t) t
    cases b
    --> ⊢ |deriv (P false) t| ≤ |Real.pi / 2| * L
    · rw [show deriv (P false) t = _ from this.sin.deriv]
      --> ⊢ |Real.cos (Real.pi / 2 * p t) * (Real.pi / 2 * deriv p t)| ≤ |Real.pi / 2| * L
      grw [abs_mul, abs_mul, Real.abs_cos_le_one, pL, one_mul]
    --> ⊢ |deriv (P true) t| ≤ |Real.pi / 2| * L
    · rw [show deriv (P true) t = _ from this.cos.deriv]
      --> ⊢ |-Real.sin (Real.pi / 2 * p t) * (Real.pi / 2 * deriv p t)| ≤ |Real.pi / 2| * L
      grw [abs_mul, abs_mul, abs_neg, Real.abs_sin_le_one, pL, one_mul]
  have P1 : ∀ t, ∑ b, P b t ^ 2 = 1 := by simp [P]
  have fs : ∀ b, Sm fun x : Conf n => P b (cnt χ l x) := fun b => (Ps b).comp (sm_cnt hχ.sm l)
  have T := fun b => h.mul_left (fs b)
  --> T : ∀ (b : Bool), Test fun x => P b (cnt χ l x) * ψ x
  have A : ∀ b A, AntiOn A ψ → AntiOn A fun x => P b (cnt χ l x) * ψ x := fun b A hA =>
    hA.mul fun i _ j _ x => by rw [cnt_perm]
  refine ⟨_, T true, A _ _ h1, A _ _ h2, fun x hx => by simp [P, p1 _ hx], ?_, ?_⟩
  --> ⊢ (Q Z E fun x => P true (cnt χ l x) * ψ x) ≤ Q Z E ψ + 2 * C * ↑n * l ^ 2 * ∫ (x : Conf n), ψ x ^ 2
  · refine (le_add_of_nonneg_right (H S _ (T false) (A _ _ h1) (A _ _ h2))).trans ?_
    --> ⊢ (… + Q Z E fun x => P false (cnt χ l x) * ψ x) ≤ …
    rw [Q, Q, Q, ← integral_const_mul, ← integral_add ((T _).int_dens Z E) ((T _).int_dens Z E),
      ← integral_add (h.int_dens Z E) (h.sq.const_mul _).int]
    --> ⊢ ∫ (a : Conf n), dens Z E (fun x => P true (cnt χ l x) * ψ x) a + dens Z E (fun x => P false (cnt χ l x) * ψ x) a ≤ ∫ (a : Conf n), dens Z E ψ a + 2 * C * ↑n * l ^ 2 * ψ a ^ 2
    refine integral_mono (((T _).int_dens Z E).add ((T _).int_dens Z E))
      ((h.int_dens Z E).add (h.sq.const_mul _).int) fun x => ?_
    --> x : Conf n
    --> ⊢ dens Z E (fun x => P true (cnt χ l x) * ψ x) x + dens Z E … x ≤ dens Z E ψ x + 2 * C * ↑n * l ^ 2 * ψ x ^ 2
    have := ims (Z := Z) (E := E) fs (fun x => by rw [P1]; exact one_pos) h.sm h.sm
      (fun x => by rw [P1]; simp) x
    --> this : ∑ a, dens Z E (fun x => P a (cnt χ l x) * ψ x) x ≤ dens Z E ψ x + (∑ a, kinetic (fun x => P a (cnt χ l x)) x) * ψ x ^ 2
    simp only [Fintype.sum_bool] at this
    --> this : dens Z E (fun x => P true (cnt χ l x) * ψ x) x + dens Z E (fun x => P false (cnt χ l x) * ψ x) x ≤ dens Z E ψ x + (kinetic (fun x => P true (cnt χ l x)) x + kinetic (fun x => P false (cnt χ l x)) x) * ψ x ^ 2
    have k := fun b => mul_le_mul_of_nonneg_right (hC _ (Ps b) (PL b) n l x) (sq_nonneg (ψ x))
    --> k : ∀ (b : Bool), kinetic (fun x => P b (cnt χ l x)) x * ψ x ^ 2 ≤ C * ↑n * l ^ 2 * ψ x ^ 2
    dsimp only
    linarith [k true, k false]
  --> ⊢ ∫ (x : Conf n), ψ x ^ 2 ≤ (∫ (x : Conf n), (P true (cnt χ l x) * ψ x) ^ 2) + …
  · have T' := (h.sq.mul_left (sm_cnt hχ.sm l)).const_mul 2
    --> T' : Test fun x => 2 * (cnt χ l x * ψ x ^ 2)
    rw [← integral_const_mul, ← integral_add (T _).sq.int T'.int]
    --> ⊢ ∫ (x : Conf n), ψ x ^ 2 ≤ ∫ (a : Conf n), (P true (cnt χ l a) * ψ a) ^ 2 + 2 * (cnt χ l a * ψ a ^ 2)
    refine integral_mono h.sq.int ((T _).sq.add T').int fun x => ?_
    --> x : Conf n  ⊢ ψ x ^ 2 ≤ (P true (cnt χ l x) * ψ x) ^ 2 + 2 * (cnt χ l x * ψ x ^ 2)
    have c0 : 0 ≤ cnt χ l x := sum_nonneg fun i _ => χ0 _
    dsimp only
    rcases le_total (cnt χ l x) (1 / 2) with hx | hx
    --> hx : cnt χ l x ≤ 1 / 2
    · simp [P, p0 _ hx]; /-> ⊢ 0 ≤ cnt χ l x * ψ x ^ 2 -/ positivity
    --> hx : 1 / 2 ≤ cnt χ l x
    · linarith [mul_le_mul_of_nonneg_right hx (sq_nonneg (ψ x)), sq_nonneg (P true (cnt χ l x) * ψ x)]

/-- There are states of almost the least energy that leave a distant shell empty. -/
lemma empty_shell (H : AllLow n Z E) (H' : ∀ η > 0, ¬AllLow n Z (E + η)) {r : ℝ} (r0 : 0 < r)
    (r1 : r ≤ 3) : ∃ C, ∀ l0 > 0, ∃ l : ℝ, 0 < l ∧ l ≤ l0 ∧ ∃ (S : Finset (Fin n)) (φ : Conf n → ℝ),
      Test φ ∧ AntiOn S φ ∧ AntiOn Sᶜ φ ∧ 0 < ∫ x, φ x ^ 2 ∧ Q Z E φ ≤ C * l ^ 2 * (∫ x, φ x ^ 2) ∧
      ∀ (x : Conf n) i, r ≤ ‖l • x i‖ → ‖l • x i‖ ≤ 3 → φ x = 0 := by
  obtain ⟨χ, hχ, χ0, χ1, χs⟩ := exists_shells r0 r1
  --> χ : Space → ℝ;  hχ : Test χ;  χ0 : ∀ (y : Space), 0 ≤ χ y
  --> χ1 : ∀ (y : Space), r ≤ ‖y‖ → ‖y‖ ≤ 3 → χ y = 1
  --> χs : ∀ (J : ℕ) (l : ℝ) (y : Space), ∑ j ∈ range J, χ ((l * (r / 4) ^ (j + 1)) • y) ≤ 1
  obtain ⟨C, C0, hC⟩ := cut_state hχ χ0 H
  --> C : ℝ;  C0 : C ≥ 0
  --> hC : ∀ (l : ℝ) (S : Finset (Fin n)) (ψ : Conf n → ℝ), Test ψ → AntiOn S ψ → AntiOn Sᶜ ψ → ∃ φ, Test φ ∧ AntiOn S φ ∧ AntiOn Sᶜ φ ∧ (∀ (x : Conf n), 1 ≤ cnt χ l x → φ x = 0) ∧ Q Z E φ ≤ Q Z E ψ + C * l ^ 2 * ∫ (x : Conf n), ψ x ^ 2 ∧ ∫ (x : Conf n), ψ x ^ 2 ≤ (∫ (x : Conf n), φ x ^ 2) + 2 * ∫ (x : Conf n), cnt χ l x * ψ x ^ 2
  refine ⟨2 * (1 + C), fun l0 hl0 => ?_⟩
  --> l0 : ℝ;  hl0 : l0 > 0
  --> ⊢ ∃ l, 0 < l ∧ l ≤ l0 ∧ ∃ S φ, Test φ ∧ AntiOn S φ ∧ AntiOn Sᶜ φ ∧ 0 < ∫ (x : Conf n), φ x ^ 2 ∧ Q Z E φ ≤ 2 * (1 + C) * l ^ 2 * ∫ (x : Conf n), φ x ^ 2 ∧ …
  have := H' ((l0 * (r / 4) ^ (4 * n + 1)) ^ 2) (by positivity)
  --> this : ¬AllLow n Z (E + (l0 * (r / 4) ^ (4 * n + 1)) ^ 2)
  simp only [AllLow, Low, not_forall, not_le] at this
  --> this : ∃ x x_1, ∃ (_ : Test x_1) (_ : AntiOn x x_1) (_ : AntiOn xᶜ x_1), Q Z … x_1 < 0
  obtain ⟨S, ψ, h, h1, h2, hQ⟩ := this
  --> S : Finset (Fin n);  ψ : Conf n → ℝ;  h : Test ψ;  h1 : AntiOn S ψ;  h2 : AntiOn Sᶜ ψ
  --> hQ : Q Z (E + (l0 * (r / 4) ^ (4 * n + 1)) ^ 2) ψ < 0
  have N0 := h.norm_pos (by rintro rfl; /-> h : Test 0;  h1 : AntiOn S 0;  h2 : AntiOn Sᶜ 0;  hQ : Q Z (E + (l0 * (r / 4) ^ (4 * n + 1)) ^ 2) 0 < 0  ⊢ False -/ simp [Q, dens, kinetic] at hQ)
  --> N0 : 0 < ∫ (x : Conf n), ψ x ^ 2
  rw [Q_shift h] at hQ
  --> hQ : Q Z E ψ - (l0 * (r / 4) ^ (4 * n + 1)) ^ 2 * ∫ (x : Conf n), ψ x ^ 2 < 0
  obtain ⟨j, hj, e1⟩ : ∃ j ∈ range (4 * n + 1),
      ∫ x, cnt χ (l0 * (r / 4) ^ (j + 1)) x * ψ x ^ 2 ≤ (∫ x, ψ x ^ 2) / 4 := by
    refine exists_le_of_sum_le (by simp) ?_
    --> ⊢ ∑ i ∈ range (4 * n + 1), ∫ (x : Conf n), cnt χ (l0 * (r / 4) ^ (i + 1)) x * ψ x ^ 2 ≤ ∑ i ∈ range (4 * n + 1), (∫ (x : Conf n), ψ x ^ 2) / 4
    have T := fun j : ℕ => h.sq.mul_left (sm_cnt hχ.sm (l0 * (r / 4) ^ (j + 1)))
    --> T : ∀ (j : ℕ), Test fun x => cnt χ (l0 * (r / 4) ^ (j + 1)) x * ψ x ^ 2
    rw [← integral_finsetSum _ fun j _ => (T j).int]
    --> ⊢ ∫ (a : Conf n), ∑ i ∈ range (4 * n + 1), cnt χ (l0 * (r / 4) ^ (i + 1)) a * ψ a ^ 2 ≤ …
    refine (integral_mono (Test.sum _ T).int (h.sq.const_mul n).int fun x => ?_).trans ?_
    --> x : Conf n  ⊢ ∑ i ∈ range (4 * n + 1), cnt χ (l0 * (r / 4) ^ (i + 1)) x * ψ x ^ 2 ≤ ↑n * ψ x ^ 2
    · simp only [← sum_mul, cnt]
      --> ⊢ (∑ i ∈ range (4 * n + 1), ∑ i_1, χ ((l0 * (r / 4) ^ (i + 1)) • x i_1)) * ψ x ^ 2 ≤ ↑n * ψ x ^ 2
      refine mul_le_mul_of_nonneg_right ?_ (sq_nonneg _)
      --> ⊢ ∑ i ∈ range (4 * n + 1), ∑ i_1, χ ((l0 * (r / 4) ^ (i + 1)) • x i_1) ≤ ↑n
      rw [sum_comm]
      --> ⊢ ∑ y, ∑ x_1 ∈ range (4 * n + 1), χ ((l0 * (r / 4) ^ (x_1 + 1)) • x y) ≤ ↑n
      exact (sum_le_sum fun i _ => χs _ _ _).trans (by simp)
    --> ⊢ ∫ (x : Conf n), ↑n * ψ x ^ 2 ≤ ∑ i ∈ range (4 * n + 1), (∫ (x : Conf n), ψ x ^ 2) / 4
    · rw [integral_const_mul]; simp; /-> ⊢ ↑n * ∫ (a : Conf n), ψ a ^ 2 ≤ (4 * ↑n + 1) * ((∫ (a : Conf n), ψ a ^ 2) / 4) -/ linarith
  have l1 : l0 * (r / 4) ^ (j + 1) ≤ l0 :=
    mul_le_of_le_one_right hl0.le (pow_le_one₀ (by positivity) (by linarith))
  have l2 : (l0 * (r / 4) ^ (4 * n + 1)) ^ 2 ≤ (l0 * (r / 4) ^ (j + 1)) ^ 2 := by
    gcongr (l0 * ?_) ^ 2
    --> ⊢ (r / 4) ^ (4 * n + 1) ≤ (r / 4) ^ (j + 1)
    exact pow_le_pow_of_le_one (by positivity) (by linarith) (mem_range.1 hj)
  refine ⟨_, by positivity, l1, ?_⟩
  --> ⊢ ∃ S φ, Test φ ∧ AntiOn S φ ∧ AntiOn Sᶜ φ ∧ 0 < ∫ (x : Conf n), φ x ^ 2 ∧ Q Z E φ ≤ 2 * (1 + C) * (l0 * (r / 4) ^ (j + 1)) ^ 2 * ∫ (x : Conf n), φ x ^ 2 ∧ ∀ (x : Conf n) (i : Fin n), r ≤ ‖(l0 * (r / 4) ^ (j + 1)) • x i‖ → ‖(l0 * (r / 4) ^ (j + 1)) • x i‖ ≤ 3 → φ x = 0
  generalize l0 * (r / 4) ^ (j + 1) = l at *
  --> l : ℝ;  e1 : ∫ (x : Conf n), cnt χ l x * ψ x ^ 2 ≤ (∫ (x : Conf n), ψ x ^ 2) / 4;  l1 : l ≤ l0
  --> l2 : (l0 * (r / 4) ^ (4 * n + 1)) ^ 2 ≤ l ^ 2
  --> ⊢ ∃ S φ, Test φ ∧ AntiOn S φ ∧ AntiOn Sᶜ φ ∧ 0 < ∫ (x : Conf n), φ x ^ 2 ∧ Q Z E φ ≤ 2 * (1 + C) * l ^ 2 * ∫ (x : Conf n), φ x ^ 2 ∧ ∀ (x : Conf n) (i : Fin n), r ≤ ‖l • x i‖ → ‖l • x i‖ ≤ 3 → φ x = 0
  obtain ⟨φ, T, a1, a2, z, e2, e3⟩ := hC l S ψ h h1 h2
  --> φ : Conf n → ℝ;  T : Test φ;  a1 : AntiOn S φ;  a2 : AntiOn Sᶜ φ
  --> z : ∀ (x : Conf n), 1 ≤ cnt χ l x → φ x = 0
  --> e2 : Q Z E φ ≤ Q Z E ψ + C * l ^ 2 * ∫ (x : Conf n), ψ x ^ 2
  --> e3 : ∫ (x : Conf n), ψ x ^ 2 ≤ (∫ (x : Conf n), φ x ^ 2) + 2 * ∫ (x : Conf n), cnt χ l x * ψ x ^ 2
  have e4 : ∫ x, ψ x ^ 2 ≤ 2 * ∫ x, φ x ^ 2 := by linarith
  refine ⟨S, φ, T, a1, a2, by linarith, ?_, fun x i x1 x2 => z x ?_⟩
  --> ⊢ Q Z E φ ≤ 2 * (1 + C) * l ^ 2 * ∫ (x : Conf n), φ x ^ 2
  · linarith [mul_le_mul_of_nonneg_right l2 N0.le,
      mul_le_mul_of_nonneg_left e4 (show 0 ≤ (1 + C) * l ^ 2 by positivity)]
  --> x : Conf n;  i : Fin n;  x1 : r ≤ ‖l • x i‖;  x2 : ‖l • x i‖ ≤ 3  ⊢ 1 ≤ cnt χ l x
  · rw [← χ1 _ x1 x2]
    --> ⊢ χ (l • x i) ≤ cnt χ l x
    exact single_le_sum (f := fun i => χ (l • x i)) (fun _ _ => χ0 _) (mem_univ i)

lemma Test.tens {u : Space → ℝ} {φ : Conf n → ℝ} (hu : Test u) (h : Test φ) : Test (tens u φ) := by
  refine ⟨(hu.sm.comp (by fun_prop)).mul (h.sm.comp (by fun_prop)), ?_⟩
  --> ⊢ HasCompactSupport (Ion.tens u φ)
  refine HasCompactSupport.intro ((IsCompact.prod hu.supp h.supp).image
    (f := fun p => ins 0 p.1 p.2) (by unfold ins; fun_prop)) fun x hx => ?_
  --> x : Conf (n + 1);  hx : x ∉ (fun p => ins 0 p.1 p.2) '' tsupport u ×ˢ tsupport φ
  --> ⊢ Ion.tens u φ x = 0
  by_contra h0
  --> h0 : ¬Ion.tens u φ x = 0  ⊢ False
  refine hx ⟨(x 0, fun i => x i.succ), ⟨subset_tsupport _ (left_ne_zero_of_mul h0),
    subset_tsupport _ (right_ne_zero_of_mul h0)⟩, funext fun i => ?_⟩
  --> i : Fin (n + 1)  ⊢ (fun p => ins 0 p.1 p.2) (x 0, fun i => x i.succ) i = x i
  induction i using Fin.cases <;> simp

/-- The energy of a product state. -/
lemma Q_tens {u : Space → ℝ} (hu : Test u) (u0 : u ≠ 0) : ∃ K, ∀ (l C γ : ℝ) (φ : Conf n → ℝ),
    0 < l → Test φ → 0 < ∫ x, φ x ^ 2 → Q Z E φ ≤ C * l ^ 2 * (∫ x, φ x ^ 2) → (C + K) * l < γ →
    (∀ x, tens (fun y => u (l • y)) φ x ≠ 0 → pot1 Z 0 x ≤ -γ * l) →
    Q Z E (tens (fun y => u (l • y)) φ) < 0 := by
  have U0 := hu.norm_pos u0
  --> U0 : 0 < ∫ (x : Space), u x ^ 2
  obtain ⟨K, hK⟩ : ∃ K, ∫ y, ∑ k, fderiv ℝ u y (ee k) ^ 2 / 2 = K * ∫ y, u y ^ 2 :=
    ⟨_, (div_mul_cancel₀ _ U0.ne').symm⟩
  refine ⟨K, fun l C γ φ l0 h N0 hQ hl hp => ?_⟩
  --> l C γ : ℝ;  φ : Conf n → ℝ;  l0 : 0 < l;  h : Test φ;  N0 : 0 < ∫ (x : Conf n), φ x ^ 2
  --> hQ : Q Z E φ ≤ C * l ^ 2 * ∫ (x : Conf n), φ x ^ 2;  hl : (C + K) * l < γ
  --> hp : ∀ (x : Conf (n + 1)), tens (fun y => u (l • y)) φ x ≠ 0 → pot1 Z 0 x ≤ -γ * l
  have Tu : Test fun y : Space => u (l • y) := ⟨hu.sm.comp (by fun_prop), hu.supp.comp_smul l0.ne'⟩
  have T := Tu.tens h
  --> T : Test (tens (fun y => u (l • y)) φ)
  obtain ⟨U, U0, eU, eK⟩ : ∃ U > 0, ∫ y : Space, u (l • y) ^ 2 = U ∧
      ∫ y : Space, ∑ k, fderiv ℝ u (l • y) (ee k) ^ 2 / 2 = K * U := by
    refine ⟨_, ?_, Measure.integral_comp_smul volume (fun y => u y ^ 2) l, ?_⟩
    --> ⊢ |(l ^ Module.finrank ℝ Space)⁻¹| • ∫ (x : Space), u x ^ 2 > 0
    · rw [smul_eq_mul]; /-> ⊢ |(l ^ Module.finrank ℝ Space)⁻¹| * ∫ (x : Space), u x ^ 2 > 0 -/ positivity
    --> ⊢ … = K * |(l ^ Module.finrank ℝ Space)⁻¹| • ∫ (x : Space), u x ^ 2
    · rw [Measure.integral_comp_smul volume (fun y => ∑ k, fderiv ℝ u y (ee k) ^ 2 / 2), hK,
        mul_smul_comm]
  have e1 : ∀ y, (Q Z E fun x => tens (fun y => u (l • y)) φ (ins 0 y x)) =
      u (l • y) ^ 2 * Q Z E φ := fun y => by simp only [tens_ins]; /-> y : Space  ⊢ (Q Z E fun x => u (l • y) * φ x) = u (l • y) ^ 2 * Q Z E φ -/ exact Q_smul h _
  have e2 : ∀ y x, kin1 0 (tens (fun y => u (l • y)) φ) (ins 0 y x) =
      l ^ 2 * ((∑ k, fderiv ℝ u (l • y) (ee k) ^ 2 / 2) * φ x ^ 2) := by
    intro y x
    --> y : Space;  x : Conf n
    rw [sum_mul, mul_sum]
    --> ⊢ … = ∑ i, l ^ 2 * ((fderiv ℝ u (l • y)) (ee i) ^ 2 / 2 * φ x ^ 2)
    refine sum_congr rfl fun k _ => ?_
    --> k : Fin 3;  x✝ : k ∈ univ
    --> ⊢ (fderiv ℝ (tens (fun y => u (l • y)) φ) (ins 0 y x)) (dir 0 k) ^ 2 / 2 = l ^ 2 * ((fderiv ℝ u (l • y)) (ee k) ^ 2 / 2 * φ x ^ 2)
    rw [T.sm.fderiv_eq (((hu.sm.line (l • y) (l • ee k)).mul_const (φ x)).congr_of_eventuallyEq
      (.of_eq (funext fun t => by simp [tens, dir, smul_smul, mul_comm l])))]
    --> ⊢ ((fderiv ℝ u (l • y)) (l • ee k) * φ x) ^ 2 / 2 = l ^ 2 * ((fderiv ℝ u (l • y)) (ee k) ^ 2 / 2 * φ x ^ 2)
    simp; /-> ⊢ (l * (fderiv ℝ u (l • y)) (ee k) * φ x) ^ 2 / 2 = l ^ 2 * ((fderiv ℝ u (l • y)) (ee k) ^ 2 / 2 * φ x ^ 2) -/ ring
  have e3 : ∫ x, kin1 0 (tens (fun y => u (l • y)) φ) x = l ^ 2 * (K * U * ∫ x, φ x ^ 2) := by
    rw [integral_ins 0, ← eK, ← integral_prod_mul, ← integral_const_mul]
    --> ⊢ ∫ (p : Space × Conf n), kin1 0 (tens (fun y => u (l • y)) φ) (ins 0 p.1 p.2) ∂volume.prod volume = ∫ (a : Space × Conf n), l ^ 2 * ((∑ k, (fderiv ℝ u (l • a.1)) (ee k) ^ 2 / 2) * φ a.2 ^ 2) ∂volume.prod volume
    simp only [e2]
  have e4 : ∫ x, pot1 Z 0 x * tens (fun y => u (l • y)) φ x ^ 2 ≤ -γ * l * (U * ∫ x, φ x ^ 2) := by
    refine (integral_mono (T.int_pot1 Z 0) (T.sq.const_mul (-γ * l)).int fun x => ?_).trans_eq ?_
    --> x : Conf (n + 1)
    --> ⊢ pot1 Z 0 x * tens (fun y => u (l • y)) φ x ^ 2 ≤ -γ * l * tens (fun y => u (l • y)) φ x ^ 2
    · by_cases hx : tens (fun y => u (l • y)) φ x = 0
      --> hx : tens (fun y => u (l • y)) φ x = 0
      · simp [hx]
      --> hx : ¬tens (fun y => u (l • y)) φ x = 0
      · exact mul_le_mul_of_nonneg_right (hp x hx) (sq_nonneg _)
    --> ⊢ ∫ (x : Conf (n + 1)), -γ * l * tens (fun y => u (l • y)) φ x ^ 2 = -γ * l * (U * ∫ (x : Conf n), φ x ^ 2)
    · rw [integral_const_mul, integral_ins 0, ← eU, ← integral_prod_mul]
      --> ⊢ -γ * l * ∫ (p : Space × Conf n), tens (fun y => u (l • y)) φ (ins 0 p.1 p.2) ^ 2 ∂volume.prod volume = -γ * l * ∫ (z : Space × Conf n), u (l • z.1) ^ 2 * φ z.2 ^ 2 ∂volume.prod volume
      simp only [tens_ins, mul_pow]
  rw [Q_slice T 0, e3]
  --> ⊢ (∫ (y : Space), Q Z E fun x => tens (fun y => u (l • y)) φ (ins 0 y x)) + (l ^ 2 * (K * U * ∫ (x : Conf n), φ x ^ 2) + ∫ (x : Conf (n + 1)), pot1 Z 0 x * tens (fun y => u (l • y)) φ x ^ 2) < 0
  simp only [e1]
  --> ⊢ (∫ (y : Space), u (l • y) ^ 2 * Q Z E φ) + … < 0
  rw [integral_mul_const, eU]
  --> ⊢ U * Q Z E φ + … < 0
  linarith [mul_le_mul_of_nonneg_left hQ U0.le, mul_lt_mul_of_pos_left hl (mul_pos l0 (mul_pos U0 N0))]

lemma BQ_disjoint {f g : Conf n → ℝ} (h : ∀ x ∈ tsupport f, x ∉ tsupport g) : BQ Z E f g = 0 := by
  have : ∀ x, bdens Z E f g x = 0 := fun x => by
    --> x : Conf n  ⊢ bdens Z E f g x = 0
    rcases imp_iff_not_or.1 (h x) with hx | hx <;>
      simp [bdens, fderiv_of_notMem_tsupport ℝ hx, image_eq_zero_of_notMem_tsupport hx]
  simp [BQ, this]

lemma tsupport_act {σ : Equiv.Perm (Fin n)} {f : Conf n → ℝ} {x : Conf n}
    (h : x ∈ tsupport (act σ f)) : x ∘ σ ∈ tsupport f :=
  (permL σ).continuous.closure_preimage_subset (Function.support f) h

/-- A positive ion binds one more electron. -/
lemma binds (hZ : n < Z) (H : AllLow n Z E) (H' : ∀ η > 0, ¬AllLow n Z (E + η)) :
    ¬AllLow (n + 1) Z E := by
  intro H1
  --> H1 : AllLow (n + 1) Z E  ⊢ False
  have Z0 : 0 < Z := n.cast_nonneg.trans_lt hZ
  obtain ⟨r, r0, r1, γ0⟩ : ∃ r : ℝ, 0 < r ∧ r < 1 / 4 ∧ 0 < Z / (1 + r) - n / (1 - 2 * r) := by
    have c : ContinuousAt (fun r : ℝ => Z / (1 + r) - n / (1 - 2 * r)) 0 := by
      fun_prop (disch := norm_num)
    exact ((eventually_lt_nhds (show (0 : ℝ) < 1 / 4 by norm_num)).and
      (c.tendsto.eventually_const_lt (by simpa using hZ))).exists_gt
  obtain ⟨u, hu, -, -, u1, u2⟩ := exists_bump (ee 0) (half_pos r0) (half_lt_self r0)
  --> u : Space → ℝ;  hu : Test u;  u1 : ∀ (y : Space), ‖y - ee 0‖ ≤ r / 2 → u y = 1
  --> u2 : ∀ (y : Space), r ≤ ‖y - ee 0‖ → u y = 0
  obtain ⟨K, hK⟩ := Q_tens (n := n) (Z := Z) (E := E) hu (by
    --> ⊢ u ≠ 0
    rintro rfl; /-> hu : Test 0;  u1 : ∀ (y : Space), ‖y - ee 0‖ ≤ r / 2 → 0 y = 1;  u2 : ∀ (y : Space), r ≤ ‖y - ee 0‖ → 0 y = 0  ⊢ False -/ simpa using u1 (ee 0) (by simp; /-> ⊢ 0 ≤ r / 2 -/ positivity))
  --> K : ℝ
  --> hK : ∀ (l C γ : ℝ) (φ : Conf n → ℝ), 0 < l → Test φ → 0 < ∫ (x : Conf n), φ x ^ 2 → Q Z E φ ≤ C * l ^ 2 * ∫ (x : Conf n), φ x ^ 2 → (C + K) * l < γ → (∀ (x : Conf (n + 1)), tens (fun y => u (l • y)) φ x ≠ 0 → pot1 Z 0 x ≤ -γ * l) → Q Z E (tens (fun y => u (l • y)) φ) < 0
  obtain ⟨C, hC⟩ := empty_shell H H' r0 (by linarith)
  --> C : ℝ
  --> hC : ∀ l0 > 0, ∃ l, 0 < l ∧ l ≤ l0 ∧ ∃ S φ, Test φ ∧ AntiOn S φ ∧ AntiOn Sᶜ φ ∧ 0 < ∫ (x : Conf n), φ x ^ 2 ∧ Q Z E φ ≤ C * l ^ 2 * ∫ (x : Conf n), φ x ^ 2 ∧ ∀ (x : Conf n) (i : Fin n), r ≤ ‖l • x i‖ → ‖l • x i‖ ≤ 3 → φ x = 0
  obtain ⟨l1, l10, hl1⟩ := exists_pos_mul_lt γ0 |C + K|
  --> l1 : ℝ;  l10 : 0 < l1;  hl1 : |C + K| * l1 < Z / (1 + r) - ↑n / (1 - 2 * r)
  obtain ⟨l, l0, hl, S, φ, h, h1, h2, N0, hQ, hφ⟩ := hC l1 l10
  --> l : ℝ;  l0 : 0 < l;  hl : l ≤ l1;  S : Finset (Fin n);  φ : Conf n → ℝ;  h : Test φ;  h1 : AntiOn S φ
  --> h2 : AntiOn Sᶜ φ;  N0 : 0 < ∫ (x : Conf n), φ x ^ 2
  --> hQ : Q Z E φ ≤ C * l ^ 2 * ∫ (x : Conf n), φ x ^ 2
  --> hφ : ∀ (x : Conf n) (i : Fin n), r ≤ ‖l • x i‖ → ‖l • x i‖ ≤ 3 → φ x = 0
  have T := Test.tens (u := fun y : Space => u (l • y))
    ⟨hu.sm.comp (by fun_prop), hu.supp.comp_smul l0.ne'⟩ h
  --> T : Test (tens (fun y => u (l • y)) φ)
  let D : Set (Conf (n + 1)) :=
    {x | ‖l • x 0 - ee 0‖ ≤ r} ∩ ⋂ i : Fin n, {x | 1 - 2 * r ≤ ‖l • x 0 - l • x i.succ‖}
  have Dc : IsClosed D := by
    refine IsClosed.inter ?_ (isClosed_iInter fun i => ?_) <;> apply isClosed_le <;> fun_prop
  have near : ∀ y : Space, ‖y - ee 0‖ ≤ r → -r ≤ ‖y‖ - 1 ∧ ‖y‖ - 1 ≤ r := fun y hy => by
    --> y : Space;  hy : ‖y - ee 0‖ ≤ r  ⊢ -r ≤ ‖y‖ - 1 ∧ ‖y‖ - 1 ≤ r
    simpa only [norm_ee, abs_le] using (abs_norm_sub_norm_le _ _).trans hy
  have hD : ∀ x, tens (fun y => u (l • y)) φ x ≠ 0 → x ∈ D := by
    intro x hx
    --> x : Conf (n + 1);  hx : tens (fun y => u (l • y)) φ x ≠ 0
    have x0 := (not_le.1 (mt (u2 (l • x 0)) (left_ne_zero_of_mul hx))).le
    --> x0 : ‖l • x 0 - ee 0‖ ≤ r
    simp only [D, Set.mem_inter_iff, Set.mem_iInter, Set.mem_ofPred_eq]
    --> ⊢ ‖l • x 0 - ee 0‖ ≤ r ∧ ∀ (i : Fin n), 1 - 2 * r ≤ ‖l • x 0 - l • x i.succ‖
    refine ⟨x0, fun i => ?_⟩
    --> i : Fin n
    by_contra! hi
    --> hi : ‖l • x 0 - l • x i.succ‖ < 1 - 2 * r  ⊢ False
    have e1 := near _ x0
    --> e1 : -r ≤ ‖l • x 0‖ - 1 ∧ ‖l • x 0‖ - 1 ≤ r
    have e2 := abs_lt.1 ((abs_norm_sub_norm_le _ _).trans_lt hi)
    --> e2 : -(1 - 2 * r) < ‖l • x 0‖ - ‖l • x i.succ‖ ∧ ‖l • x 0‖ - ‖l • x i.succ‖ < 1 - 2 * r
    exact right_ne_zero_of_mul hx (hφ _ i (by linarith [e1.1, e2.2]) (by linarith [e1.2, e2.1]))
  have neg := hK l C _ φ l0 h N0 hQ
    ((mul_le_mul (le_abs_self _) hl l0.le (abs_nonneg _)).trans_lt hl1) fun x hx => by
      --> x : Conf (n + 1);  hx : tens (fun y => u (l • y)) φ x ≠ 0
      --> ⊢ pot1 Z 0 x ≤ -(Z / (1 + r) - ↑n / (1 - 2 * r)) * l
      obtain ⟨x0, x1⟩ := hD x hx
      --> x0 : x ∈ {x | ‖l • x 0 - ee 0‖ ≤ r};  x1 : x ∈ ⋂ i, {x | 1 - 2 * r ≤ ‖l • x 0 - l • x i.succ‖}
      rw [Set.mem_ofPred_eq] at x0
      --> x0 : ‖l • x 0 - ee 0‖ ≤ r
      have e1 := near _ x0
      --> e1 : -r ≤ ‖l • x 0‖ - 1 ∧ ‖l • x 0‖ - 1 ≤ r
      simp only [Set.mem_iInter, Set.mem_ofPred_eq, ← smul_sub, norm_smul_of_nonneg l0.le] at x1 e1
      --> x1 : ∀ (i : Fin n), 1 - 2 * r ≤ l * ‖x 0 - x i.succ‖;  e1 : -r ≤ l * ‖x 0‖ - 1 ∧ l * ‖x 0‖ - 1 ≤ r
      have e2 : Z / (1 + r) * l ≤ Z / ‖x 0‖ := by
        rw [← mul_div_mul_left Z ‖x 0‖ l0.ne', div_mul_eq_mul_div, mul_comm]
        --> ⊢ l * Z / (1 + r) ≤ l * Z / (l * ‖x 0‖)
        exact div_le_div_of_nonneg_left (by positivity) (by linarith [e1.1]) (by linarith [e1.2])
      have e3 := sum_le_card_nsmul univ (fun i : Fin n => 1 / ‖x 0 - x i.succ‖) (l / (1 - 2 * r))
        fun i _ => by
          --> i : Fin n;  x✝ : i ∈ univ  ⊢ 1 / ‖x 0 - x i.succ‖ ≤ l / (1 - 2 * r)
          rw [← mul_div_mul_left 1 _ l0.ne', mul_one]
          --> ⊢ l / (l * ‖x 0 - x i.succ‖) ≤ l / (1 - 2 * r)
          exact div_le_div_of_nonneg_left l0.le (by linarith) (x1 i)
      --> e3 : ∑ i, 1 / ‖x 0 - x i.succ‖ ≤ #univ • (l / (1 - 2 * r))
      rw [nsmul_eq_mul, card_fin] at e3
      --> e3 : ∑ i, 1 / ‖x 0 - x i.succ‖ ≤ ↑n * (l / (1 - 2 * r))
      rw [pot1, Fin.sum_univ_succ, sub_self, norm_zero, div_zero, zero_add]
      --> ⊢ ∑ i, 1 / ‖x 0 - x i.succ‖ - Z / ‖x 0‖ ≤ -(Z / (1 + r) - ↑n / (1 - 2 * r)) * l
      exact (sub_le_sub e3 e2).trans_eq (by ring)
  --> neg : Q Z E (tens (fun y => u (l • y)) φ) < 0
  have F := formQ (n := n + 1) Z E
  --> F : Form (Tests (n + 1)) (BQ Z E)
  have S0 : ∀ S : Finset (Fin n), 0 ∉ S.map (Fin.succEmb n) := by simp
  have pos := H1 _ _ (asym_mem F.mem T) ((h1.tens _).asym_insert (S0 S))
    (((h2.tens _).asym_other (S0 _) (by simp)).mono fun i => by
      --> i : Fin (n + 1)  ⊢ i ∈ (insert 0 (Finset.map (Fin.succEmb n) S))ᶜ → i ∈ Finset.map (Fin.succEmb n) Sᶜ
      induction i using Fin.cases <;> simp)
  --> pos : 0 ≤ Q Z E (asym 0 (Finset.map (Fin.succEmb n) S) (tens (fun y => u (l • y)) φ))
  rw [← BQ_self, F.asym_self T (S0 S) (h1.tens _), BQ_self, sum_map, sum_eq_zero, sub_zero] at pos
  --> pos : 0 ≤ (↑(#(Finset.map (Fin.succEmb n) S)) + 1) * Q Z E (tens (fun y => u (l • y)) φ)
  · exact neg.not_ge (nonneg_of_mul_nonneg_right pos (by positivity))
  --> pos : 0 ≤ (↑(#(Finset.map (Fin.succEmb n) S)) + 1) * (Q Z E (tens (fun y => u (l • y)) φ) - ∑ x ∈ S, BQ Z E (tens (fun y => u (l • y)) φ) ((act (Equiv.swap 0 ((Fin.succEmb n) x))) (tens (fun y => u (l • y)) φ)))
  --> ⊢ ∀ x ∈ S, BQ Z E (tens (fun y => u (l • y)) φ) ((act (Equiv.swap 0 ((Fin.succEmb n) x))) (tens (fun y => u (l • y)) φ)) = 0
  intro i _
  --> i : Fin n;  a✝ : i ∈ S
  --> ⊢ BQ Z E (tens (fun y => u (l • y)) φ) ((act (Equiv.swap 0 ((Fin.succEmb n) i))) (tens (fun y => u (l • y)) φ)) = 0
  apply BQ_disjoint
  --> ⊢ ∀ x ∈ tsupport (tens (fun y => u (l • y)) φ), x ∉ tsupport …
  intro x x1 x2
  --> x : Conf (n + 1);  x1 : x ∈ tsupport (tens (fun y => u (l • y)) φ)
  --> x2 : x ∈ tsupport ((act (Equiv.swap 0 ((Fin.succEmb n) i))) (tens (fun y => u (l • y)) φ))  ⊢ False
  have d1 : x ∈ D := closure_minimal hD Dc x1
  have d2 : x ∘ Equiv.swap 0 i.succ ∈ D := by
    rw [Fin.coe_succEmb] at x2
    --> x2 : x ∈ tsupport ((act (Equiv.swap 0 i.succ)) (tens (fun y => u (l • y)) φ))
    exact closure_minimal hD Dc (tsupport_act x2)
  simp only [D, Set.mem_inter_iff, Set.mem_iInter, Set.mem_ofPred_eq, Function.comp_apply,
    Equiv.swap_apply_left] at d1 d2
  --> d1 : ‖l • x 0 - ee 0‖ ≤ r ∧ ∀ (i : Fin n), 1 - 2 * r ≤ ‖l • x 0 - l • x i.succ‖
  --> d2 : ‖l • x i.succ - ee 0‖ ≤ r ∧ ∀ (i_1 : Fin n), 1 - 2 * r ≤ ‖l • x i.succ - l • x ((Equiv.swap 0 i.succ) i_1.succ)‖
  linarith [d1.1, d1.2 i, d2.1, norm_sub_le_norm_sub_add_norm_sub (l • x 0) (ee 0) (l • x i.succ),
    norm_sub_rev (ee 0) (l • x i.succ)]

lemma AllLow.mono {E' : ℝ} (H : AllLow n Z E) (hE : E' ≤ E) : AllLow n Z E' := by
  intro S ψ h h1 h2
  --> S : Finset (Fin n);  ψ : Conf n → ℝ;  h : Test ψ;  h1 : AntiOn S ψ;  h2 : AntiOn Sᶜ ψ  ⊢ 0 ≤ Q Z E' ψ
  refine (H S ψ h h1 h2).trans ?_
  --> ⊢ Q Z E ψ ≤ Q Z E' ψ
  rw [Q_eq h, Q_eq h]; /-> ⊢ (∫ (x : Fin n → Space), kinetic ψ x + pot Z x * ψ x ^ 2) - E * ∫ (x : Conf n), ψ x ^ 2 ≤ (∫ (x : Fin n → Space), kinetic ψ x + pot Z x * ψ x ^ 2) - E' * ∫ (x : Conf n), ψ x ^ 2 -/ gcongr

/-- The ground state energy, as a supremum of lower bounds. -/
lemma exists_ground {E' : ℝ} (H : AllLow n Z E) (H' : ¬AllLow n Z E') :
    ∃ E, AllLow n Z E ∧ ∀ η > 0, ¬AllLow n Z (E + η) := by
  have b : BddAbove {E | AllLow n Z E} := ⟨E', fun E hE => le_of_not_ge fun h => H' (hE.mono h)⟩
  have c : IsClosed {E | AllLow n Z E} := by
    simp only [AllLow, Low, Set.ofPred_forall]
    --> ⊢ IsClosed (⋂ i, ⋂ i_1, ⋂ (_ : Test i_1), ⋂ (_ : AntiOn i i_1), ⋂ (_ : AntiOn iᶜ i_1), {x | 0 ≤ Q Z x i_1})
    refine isClosed_iInter fun S => isClosed_iInter fun ψ => isClosed_iInter fun h =>
      isClosed_iInter fun _ => isClosed_iInter fun _ => ?_
    --> S : Finset (Fin n);  ψ : Conf n → ℝ;  h : Test ψ;  x✝¹ : AntiOn S ψ;  x✝ : AntiOn Sᶜ ψ
    --> ⊢ IsClosed {x | 0 ≤ Q Z x ψ}
    simp only [Q_eq h]
    --> ⊢ IsClosed {x | 0 ≤ (∫ (x : Fin n → Space), kinetic ψ x + pot Z x * ψ x ^ 2) - x * ∫ (x : Conf n), ψ x ^ 2}
    exact isClosed_le (by fun_prop) (by fun_prop)
  exact ⟨_, c.csSup_mem ⟨E, H⟩ b, fun η hη h => by linarith [le_csSup b h]⟩

theorem zhislin (hZ : n < Z) : ∃ E, AllLow n Z E ∧ ¬AllLow (n + 1) Z E := by
  induction n with
  | zero =>
    --> hZ : ↑0 < Z  ⊢ ∃ E, AllLow 0 Z E ∧ ¬AllLow (0 + 1) Z E
    obtain ⟨E, h1, h2⟩ := exists_ground (n := 0) (Z := Z) (E := 0) (E' := 1)
      (fun S ψ _ _ _ => by simp [Q, dens, kinetic, pot]) fun H => by
        --> H : AllLow 0 Z 1  ⊢ False
        have T : Test fun _ : Conf 0 => (1 : ℝ) := ⟨contDiff_const, .of_compactSpace _⟩
        --> T : Test fun x => 1
        have e1 := H ∅ _ T (fun i => i.elim0) fun i => i.elim0
        --> e1 : 0 ≤ Q Z 1 fun x => 1
        have e2 := T.norm_pos one_ne_zero
        --> e2 : 0 < ∫ (x : Conf 0), 1 ^ 2
        rw [Q_eq T] at e1
        --> e1 : 0 ≤ (∫ (x : Fin 0 → Space), kinetic (fun x => 1) x + pot Z x * 1 ^ 2) - 1 * ∫ (x : Conf 0), 1 ^ 2
        simp only [kinetic, pot, univ_eq_empty, sum_empty, zero_div, sub_zero, zero_mul, add_zero,
          integral_zero] at e1
        --> e1 : 0 ≤ 0 - 1 * ∫ (x : Conf 0), 1 ^ 2
        linarith
    --> E : ℝ;  h1 : AllLow 0 Z E;  h2 : ∀ η > 0, ¬AllLow 0 Z (E + η)
    exact ⟨E, h1, binds hZ h1 h2⟩
  | succ n ih =>
    --> ih : ↑n < Z → ∃ E, AllLow n Z E ∧ ¬AllLow (n + 1) Z E;  hZ : ↑(n + 1) < Z
    --> ⊢ ∃ E, AllLow (n + 1) Z E ∧ ¬AllLow (n + 1 + 1) Z E
    obtain ⟨E, H, H'⟩ := ih (lt_trans (by simp) hZ)
    --> E : ℝ;  H : AllLow n Z E;  H' : ¬AllLow (n + 1) Z E
    obtain ⟨E, h1, h2⟩ := exists_ground (E := E + -Z ^ 2) (fun S ψ h h1 h2 => by
      --> S : Finset (Fin (n + 1));  ψ : Conf (n + 1) → ℝ;  h : Test ψ;  h1 : AntiOn S ψ;  h2 : AntiOn Sᶜ ψ
      --> ⊢ 0 ≤ Q Z (E + -Z ^ 2) ψ
      have e1 := remove_hydrogen H ((Nat.cast_nonneg _).trans hZ.le) h h1 h2 0
      --> e1 : (∫ (x : Conf (n + 1)), kin1 0 ψ x) / 2 ≤ Q Z E ψ + Z ^ 2 * ∫ (x : Conf (n + 1)), ψ x ^ 2
      have e2 : 0 ≤ ∫ x, kin1 0 ψ x := integral_nonneg (kin1_nonneg 0 ψ)
      rw [Q_shift h]; linarith) H'
    --> H : AllLow n Z E✝;  H' : ¬AllLow (n + 1) Z E✝;  h1 : AllLow (n + 1) Z E
    --> h2 : ∀ η > 0, ¬AllLow (n + 1) Z (E + η)
    exact ⟨E, h1, binds hZ h1 h2⟩

theorem not_claim_of_one_lt {b : ℝ} (hb : 1 < b) : ¬Claim b := by
  intro H
  --> H : Claim b  ⊢ False
  obtain ⟨n, hn, n0⟩ := (Eventually.and H (eventually_gt_atTop 0)).exists
  --> n : ℕ;  hn : ∀ (Z : ℝ), 0 < Z → Z ≤ b * ↑n → ExtraElectronUnbound n Z;  n0 : 0 < n
  obtain ⟨E, h1, h2⟩ := zhislin (n := n) (Z := b * n) (lt_mul_of_one_lt_left (by positivity) hb)
  --> E : ℝ;  h1 : AllLow n (b * ↑n) E;  h2 : ¬AllLow (n + 1) (b * ↑n) E
  exact h2 (energyAtLeast_iff.1 (hn _ (by positivity) le_rfl E (energyAtLeast_iff.2 h1)))

end Ion
end

-- needs:
/-! ## Comparing a long decimal with 1, by one integer comparison in the kernel -/
namespace Ion

lemma decimal_eq (m e : ℕ) : (OfScientific.ofScientific m true e : ℝ) = m / 10 ^ e := by
  rw [← NNRat.cast_ofScientific, NNRatCast.ofScientific_eq_ite]; /-> ⊢ ↑↑(if true = true then NNRat.divNat m (10 ^ e) else ↑(m * 10 ^ e)) = ↑m / 10 ^ e -/ simp

lemma decimal_lt_one {m e : ℕ} (h : Nat.ble (Nat.add m 1) (Nat.pow 10 e) = true) :
    (OfScientific.ofScientific m true e : ℝ) < 1 := by
  have h1 : m < 10 ^ e := Nat.le_of_ble_eq_true h
  rw [decimal_eq, div_lt_one (by positivity)]; /-> ⊢ ↑m < 10 ^ e -/ exact_mod_cast h1

lemma decimal_lt_half {m e : ℕ} (h : Nat.ble (Nat.add (Nat.mul m 2) 1) (Nat.pow 10 e) = true) :
    (OfScientific.ofScientific m true e : ℝ) < 1 / 2 := by
  have h1 : m * 2 < 10 ^ e := Nat.le_of_ble_eq_true h
  rw [decimal_eq, div_lt_div_iff₀ (by positivity) two_pos, one_mul]; /-> ⊢ ↑m * 2 < 10 ^ e -/ exact_mod_cast h1

lemma one_lt_decimal {m e : ℕ} (h : Nat.ble (Nat.add (Nat.pow 10 e) 1) m = true) :
    1 < (OfScientific.ofScientific m true e : ℝ) := by
  have h1 : 10 ^ e < m := Nat.le_of_ble_eq_true h
  rw [decimal_eq, one_lt_div (by positivity)]; /-> ⊢ 10 ^ e < ↑m -/ exact_mod_cast h1

end Ion

theorem main : Facts → Claim (0.999999999999999999999999…(700000 characters)) ∧ ¬Claim (1.000000000000000000000000…(700000 characters)) :=
  fun _ => ⟨Ion.claim_of_screening Ion.screening_one le_rfl (Ion.decimal_lt_one (by decide +kernel)),
    Ion.not_claim_of_one_lt (Ion.one_lt_decimal (by decide +kernel))⟩
```
